# The minimum energy of H₂O₂ along a stretch: bounds proved in Lean

## Problem

I want rigorous lower and upper bounds on the minimum of E(t) over 1.6 ≤ t ≤ 2.4, in hartree, where E(t) is the ground-state energy of H₂O₂ (SMILES OO, 18 electrons). Here t is one O–H distance, in bohr. The Lean file below lists the nuclei in bohr: those in `moving` are moved by t along the z axis, and the others stay still. The Hamiltonian is the nonrelativistic Coulomb one, with point nuclei clamped at each geometry, and the energy includes their repulsion.

## Result

The exact value is between -162.7423 and -150.84851. The bounds differ by 7.3% of the size of the lower one.

## The claim in Lean 4

```lean
import Mathlib

open MeasureTheory

abbrev Space := EuclideanSpace ℝ (Fin 3)

/-- `N` quantum particles: their masses, their potential energy, and a condition on their wave function. -/
structure Particles (N : ℕ) where
  mass : Fin N → ℝ
  potential : (Fin N → Space) → ℝ
  Allowed : ((Fin N → Space) → ℝ) → Prop

def Particles.IsState {N : ℕ} (S : Particles N) (ψ : (Fin N → Space) → ℝ) : Prop :=
  ContDiff ℝ (⊤ : ℕ∞) ψ ∧ HasCompactSupport ψ ∧ S.Allowed ψ ∧ ∫ x, ψ x ^ 2 = 1

noncomputable def kinetic {N : ℕ} (mass : Fin N → ℝ) (ψ : (Fin N → Space) → ℝ)
    (x : Fin N → Space) : ℝ :=
  ∑ i, ∑ k, fderiv ℝ ψ x (Pi.single i (EuclideanSpace.single k 1)) ^ 2 / (2 * mass i)

noncomputable def Particles.energy {N : ℕ} (S : Particles N) (ψ : (Fin N → Space) → ℝ) : ℝ :=
  ∫ x, (kinetic S.mass ψ x + S.potential x * ψ x ^ 2)

noncomputable def Particles.groundEnergy {N : ℕ} (S : Particles N) : ℝ :=
  sInf (S.energy '' {ψ | S.IsState ψ})

/-- The Pauli principle for electrons, of which the first `up` have spin up and the rest spin down. -/
def Pauli {N : ℕ} (up : ℕ) (ψ : (Fin N → Space) → ℝ) : Prop :=
  ∀ i j : Fin N, i ≠ j → (i.val < up ↔ j.val < up) → ∀ x, ψ (x ∘ Equiv.swap i j) = -ψ x

/-- The Coulomb energy of electrons at `x`, among nuclei given as (charge, position). -/
noncomputable def coulomb {N : ℕ} (nuclei : List (ℝ × Space)) (x : Fin N → Space) : ℝ :=
  ∑ i, ((∑ j ∈ Finset.Iio i, 1 / ‖x i - x j‖) - (nuclei.map fun n => n.1 / ‖x i - n.2‖).sum)

/-- The Coulomb repulsion of the nuclei, with each pair counted once. -/
noncomputable def nuclearRepulsion : List (ℝ × Space) → ℝ
  | [] => 0
  | n :: rest => (rest.map fun m => n.1 * m.1 / ‖n.2 - m.2‖).sum + nuclearRepulsion rest

/-- `N` electrons, `up` of them with spin up, among fixed nuclei. -/
noncomputable def molecule (N up : ℕ) (nuclei : List (ℝ × Space)) : Particles N where
  mass _ := 1
  potential x := coulomb nuclei x + nuclearRepulsion nuclei
  Allowed := Pauli up

/-- The same particles, with a further condition on their wave function. -/
def Particles.restrict {N : ℕ} (S : Particles N) (P : ((Fin N → Space) → ℝ) → Prop) : Particles N :=
  { S with Allowed := fun ψ => S.Allowed ψ ∧ P ψ }

/-- The same particles, with `V` added to their potential energy. -/
def Particles.perturb {N : ℕ} (S : Particles N) (V : (Fin N → Space) → ℝ) : Particles N :=
  { S with potential := fun x => S.potential x + V x }

/-- The energy levels, by the min-max principle. They are counted from 0, with multiplicity. -/
noncomputable def Particles.level {N : ℕ} (S : Particles N) (k : ℕ) : ℝ :=
  sInf {E | ∃ ψ : Fin (k + 1) → (Fin N → Space) → ℝ, ∀ c : Fin (k + 1) → ℝ, ∑ a, c a ^ 2 = 1 →
    S.IsState (∑ a, c a • ψ a) ∧ S.energy (∑ a, c a • ψ a) ≤ E}

noncomputable def mean {N : ℕ} (f ψ : (Fin N → Space) → ℝ) : ℝ :=
  ∫ x, f x * ψ x ^ 2

/-- The value of `A` in the ground state, or its least value if there are several: the lower limit of
`A ψ` as the energy of `ψ` tends to the lowest. -/
noncomputable def Particles.groundValue {N : ℕ} (S : Particles N) (A : ((Fin N → Space) → ℝ) → ℝ) : ℝ :=
  sSup {a | ∃ ε > 0, ∀ ψ, S.IsState ψ → S.energy ψ ≤ S.groundEnergy + ε → a ≤ A ψ}

/-- The nuclei, moved by `t` along the z axis. -/
noncomputable def shifted (t : ℝ) (nuclei : List (ℝ × Space)) : List (ℝ × Space) :=
  nuclei.map fun n => (n.1, n.2 + !₂[0, 0, t])

noncomputable def still : List (ℝ × Space) :=
  [(8, !₂[2.702, 0, -0.477]), (8, !₂[0, 0, 0]), (1, !₂[2.894, -1.653, -1.207])]

noncomputable def moving : List (ℝ × Space) :=
  [(1, !₂[0, 0, 0])]

noncomputable def curve (t : ℝ) : ℝ :=
  (molecule 18 9 (still ++ shifted t moving)).groundEnergy

noncomputable def quantity : ℝ :=
  sInf (curve '' Set.Icc 1.6 2.4)

def Claim (bound : ℝ) : Prop :=
  bound ≤ quantity
```

## Numerical facts

These assertions were checked in ball arithmetic. The proof assumes them, as the proposition `Facts` about exact real numbers, with their definitions in the namespace `Numerics`. A body of `...` stands for an array in the certificate.

```python
# Left out here: 89 repetitive lines, which define qm_cell, qm_below_gaussian, qm_below_shell, qm_below_soft, qm_below_power, qm_below_poles, qm_gauss_derivative, qm_gauss_coefficient, qm_boys_down, qm_hermite_coulomb, qm_expansion, qm_product and more.

def wcf(i0: Nat) -> Real: ...
def WS(i0: Nat) -> Real: ...
def cZ(i0: Nat) -> Real: ...
def cep(i0: Nat) -> Real: ...
def cb(i0: Nat) -> Real: ...
def cq(i0: Nat, i1: Nat) -> Real: ...
def cv(i0: Nat, i1: Nat) -> Real: ...
def nq(i0: Nat) -> Nat: ...
def ca(i0: Nat, i1: Nat) -> Real: ...
def cc(i0: Nat, i1: Nat) -> Real: ...
def nc(i0: Nat) -> Nat: ...
def c0(i0: Nat) -> Real: ...

def cen(t: Real, c: Nat, k: Nat) -> Real:
    return (real(2.702) if k == 0 else real(0) if k == 1 else real(-0.477)) if c == 0 else (real(2.894) if k == 0 else real(-1.653) if k == 1 else real(-1.207)) if c == 2 else t if c == 3 and k == 2 else real(0)
def tn(n: Nat) -> Real:
    return 1.6 + n / 10
def d2(t: Real, c: Nat, e: Nat) -> Real:
    return sum((cen(t, c, k) - cen(t, e, k)) ** 2 for k in range(3))
def msh(N: Nat, i: Nat) -> Real:
    return 0 if i == 0 or N < i else exp(3 * (i / N * 2 - 1) + 9 * (i / N * 2 - 1) ** 5 - 1)
def glo(a: Real, k: Nat, r: Real, s: Real) -> Real:
    return r ** k * exp(-a * s ** 2) if r < s else 0
def ghi(a: Real, k: Nat, r: Real, s: Real) -> Real:
    return s ** k * exp(-a * r ** 2) if r < s else factorial(k) * exp(1 / (2 * a) - a * r ** 2 / 2)
def gup(c: Real, a: Real, r: Real, s: Real) -> Real:
    return c * (glo(a, 0, r, s) if c < 0 else ghi(a, 0, r, s))
def wraw(r: Real) -> Real:
    return wp(1) + wp(2) * r ** 2 + sum(wcf(j) * (r ** 2 / (r ** 2 + WS(j))) ** 2 for j in range(4))
def wk(k: Nat, r: Real) -> Real:
    return min(wp(0), wraw(r)) if k == 0 else wp(0)
def se(w: Real) -> Real:
    return 1 / sqrt(2 * pi * w)
def ulo(k: Nat, r: Real, s: Real) -> Real:
    return ((cep(k) * exp(-(4 * cb(k)) * s ** 2) / s ** 2 - cZ(k) / (r if 0 < r else s)
        + sum(cq(k, j) * (erf(1 / sqrt(wk(k, s) + cv(k, j)) * s) / s) for j in range(nq(k)))) if r < s else -cZ(k) / r) - se(wk(k, r)) + se(wp(0))
assert 0 < wp(1) and wp(1) <= wp(0) and 0 <= wp(2) and wp(0) <= wraw(1.37) and all(0 <= wcf(j) and 0 < WS(j) for j in range(4))
assert all(0 <= cep(k) and 0 <= cb(k) and 0 <= cZ(k) and all(0 <= cq(k, j) and 0 < cv(k, j) for j in range(nq(k))) and all(0 < ca(k, j) for j in range(nc(k))) for k in range(4))
def potok(k: Nat, r: Real, s: Real) -> Real:
    return ulo(k, r, s) - sum(gup(cc(k, j), ca(k, j), r, s) for j in range(nc(k)))
assert all(c0(k) <= potok(k, msh(600000, i), msh(600000, i + 1)) and (0 < msh(600000, i) or (0 < msh(600000, i + 1) and cZ(k) * msh(600000, i + 1) <= cep(k) * exp(-(4 * cb(k)) * msh(600000, i + 1) ** 2))) for i in range(600001) for k in range(4))

def MM() -> Nat: ...
def pc(i0: Nat) -> Nat: ...
def pa(i0: Nat) -> Real: ...
def pl(i0: Nat, i1: Nat) -> Nat: ...

def nw(s: Nat) -> Nat:
    return nc(s - 1) if s < 4 else 1 if s < 6 else 2 if s < 10 else 1
def wa(s: Nat, j: Nat) -> Real:
    return ca(s - 1, j) if s < 4 else 0 if s < 6 else (7 / 4 if j == 0 else 2) * cb(s - 7) if s < 10 else 2 * cb(s - 11)
def wc(s: Nat, j: Nat) -> Real:
    return cc(s - 1, j) if s < 3 else cc(2, j) * exp(ca(2, j) / 400) + cc(3, j) if s == 3 else 1 if s < 6 else (16 if j == 0 else -16) * cb(s - 7) if s < 10 else 1
def wn(s: Nat) -> Nat:
    return s if s < 4 else (s - 6) % 4
def mid(a: Real, A: Real, b: Real, B: Real) -> Real:
    return (a * A + b * B) / (a + b) if 0 < a + b else 0
def gk(a: Real, b: Real, d: Real) -> Real:
    return exp(-(a * b / (a + b)) * d) if 0 < a + b else 1
def Qm(i: Nat, j: Nat, h: Real, u: Real, v: Real) -> Real:
    return ((u * Qm(i - 1, j, h, u, v) + h * (real(i - 1) * Qm(i - 2, j, h, u, v) + real(j) * Qm(i - 1, j - 1, h, u, v))) if 0 < j else (u * Qm(i - 1, j, h, u, v) + h * (real(i - 1) * Qm(i - 2, j, h, u, v)))) if 1 < i else ((u * Qm(i - 1, j, h, u, v) + h * (real(j) * Qm(i - 1, j - 1, h, u, v))) if 0 < j else u) if 0 < i else (v * Qm(i, j - 1, h, u, v) + h * (real(j - 1) * Qm(i, j - 2, h, u, v))) if 1 < j else v if 0 < j else 1
@table(9, 4, 3)
def cn(n: Nat, c: Nat, k: Nat) -> Real:
    return cen(tn(n), c, k)
@table(9, 4, 4)
def dn(n: Nat, c: Nat, e: Nat) -> Real:
    return d2(tn(n), c, e)
@table(9, 14, 6, 24, 24, 5)
def pw(n: Nat, s: Nat, e: Nat, i: Nat, j: Nat, k: Nat) -> Real:
    return (mid(wa(s, i), cn(n, wn(s), k), wa(e, j), cn(n, wn(e), k)) if k < 3 else wa(s, i) + wa(e, j) if k == 3 else (2 if s == e and j != i else real(1)) * wc(s, i) * wc(e, j) * gk(wa(s, i), wa(e, j), dn(n, wn(s), wn(e)))) if i < nw(s) and j < nw(e) else 0
def ntm(s: Nat) -> Nat:
    return 7 if s == 5 else 1
def tc(s: Nat, p: Nat, u: Nat) -> Real:
    return (-2 * pa(p) * (2 * (pl(p, 0) + pl(p, 1) + pl(p, 2)) + 3) if u == 0 else 4 * pa(p) ** 2 if u < 4 else pl(p, u - 4) * (real(pl(p, u - 4)) - 1)) if s == 5 else 1
def tl(p: Nat, u: Nat, k: Nat) -> Nat:
    return pl(p, k) + 2 if u == k + 1 else pl(p, k) - 2 if u == k + 4 else pl(p, k)
half = 1 / 2
three = real(3)
def Qa(i: Nat, h: Real, u: Real) -> Real:
    return u if i == 1 else u * u + h if i == 2 else u * (u * u + three * h) if i == 3 else Qm(i, 0, h, u, 0)
def Qb(i: Nat, j: Nat, h: Real, u: Real, v: Real) -> Real:
    return (u * v + h if i == 1 and j == 1 else u * (u * v + h + h) + h * v if i == 2 and j == 1 else v * (u * v + h + h) + h * u if i == 1 and j == 2
        else u * v * (u * u + three * h) + three * h * (u * u + h) if i == 3 and j == 1 else u * v * (v * v + three * h) + three * h * (v * v + h) if i == 1 and j == 3
        else (u * u + h) * (v * v + h) + h * (4 * u * v + h + h) if i == 2 and j == 2
        else u * (u * u + three * h) * (v * v + h) + 6 * h * ((u * u + h) * v + h * u) if i == 3 and j == 2
        else v * (v * v + three * h) * (u * u + h) + 6 * h * ((v * v + h) * u + h * v) if i == 2 and j == 3 else Qm(i, j, h, u, v))
def ax(i: Nat, j: Nat, h: Real, r: Real, X: Real, U: Real, V: Real, z: Real) -> Real:
    return (z if j == 0 else z * Qa(j, h, V + r * X)) if i == 0 else z * Qa(i, h, U + r * X) if j == 0 else z * Qb(i, j, h, U + r * X, V + r * X)
def ker(a: Real, g: Real, X: Real, Y: Real, Z: Real, U0: Real, U1: Real, U2: Real, V0: Real, V1: Real, V2: Real, p: Nat, u: Nat, q: Nat, v: Nat) -> Real:
    s = 1 / (a + g)
    r = g * s
    h = s * half
    return ax(tl(p, u, 0), tl(q, v, 0), h, r, X, U0, V0, ax(tl(p, u, 1), tl(q, v, 1), h, r, Y, U1, V1, ax(tl(p, u, 2), tl(q, v, 2), h, r, Z, U2, V2, exp(-(a * r) * (X * X + Y * Y + Z * Z)) * (s * sqrt(s)))))
def Gc(n: Nat, s: Nat, e: Nat, p: Nat, q: Nat) -> Real:
    a = pa(p) + pa(q)
    @table(3)
    def P(k: Nat) -> Real:
        return mid(pa(p), cn(n, pc(p), k), pa(q), cn(n, pc(q), k))
    @table(3)
    def U(k: Nat) -> Real:
        return P(k) - cn(n, pc(p), k)
    @table(3)
    def V(k: Nat) -> Real:
        return P(k) - cn(n, pc(q), k)
    return sqrt(pi) ** 3 * gk(pa(p), pa(q), dn(n, pc(p), pc(q))) * sum(0 if tc(s, p, u) * tc(e, q, v) == 0 else tc(s, p, u) * tc(e, q, v) * sum(
        pw(n, s, e, i, j, 4) * ker(a, pw(n, s, e, i, j, 3), pw(n, s, e, i, j, 0) - P(0), pw(n, s, e, i, j, 1) - P(1), pw(n, s, e, i, j, 2) - P(2), U(0), U(1), U(2), V(0), V(1), V(2), p, u, q, v)
        for i in range(nw(s)) for j in range(i + 1 if s == e else nw(e))) for u in range(ntm(s)) for v in range(ntm(e)))
@table(9, MM(), 6, 6, MM())
def G1(n: Nat, p: Nat, s: Nat, e: Nat, q: Nat) -> Real:
    return 0 if e < s or (e < 5 and q < p) or (0 < n and s != 3 and e != 3 and pc(p) != 3 and pc(q) != 3) else Gc(n, s, e, p, q)
def G2(n: Nat, s: Nat, e: Nat, p: Nat, q: Nat) -> Real:
    return G1(0 if s != 3 and e != 3 and pc(p) != 3 and pc(q) != 3 else n, q if e < 5 and q < p else p, s, e, p if e < 5 and q < p else q)
def G3(n: Nat, s: Nat, e: Nat, p: Nat, q: Nat) -> Real:
    return G2(n, e, s, q, p) if e < s else G2(n, s, e, p, q)
assert all(0 < pa(p) for p in range(MM()))
assert all(0 <= wa(s, j) for s in range(14) for j in range(nw(s)))

def th(i0: Nat) -> Real: ...
def dl(i0: Nat) -> Real: ...
def ya(i0: Nat, i1: Nat, i2: Nat) -> Real: ...
def yb(i0: Nat, i1: Nat, i2: Nat) -> Real: ...
def nl(i0: Nat) -> Nat: ...

@table(4, 24001)
def vlo(c: Nat, i: Nat) -> Real:
    return (dl(c) - sum(gup(-wc(c, j), wa(c, j), msh(24000, i), msh(24000, i + 1)) for j in range(nw(c)))) / th(c)
def ric(y: Real, z: Real, r: Real, s: Real, v: Real) -> Real:
    return max(y + y ** 2, z + z ** 2) + max(r * ((z - y) / (s - r)), s * ((z - y) / (s - r))) - 2 * min(r ** 2 * v, s ** 2 * v)
def nfl(c: Nat, l: Nat) -> Nat:
    return sum(1 if yb(c, l, i) < ya(c, l, i + 1) else 0 for i in range(24000))
assert all(0 < th(c) and 0 <= vlo(c, 24000) and nfl(c, 4) == 0 and sum((2 * l + 1) * nfl(c, l) for l in range(4)) <= nl(c) and all(0 < wa(c, j) for j in range(nw(c))) for c in range(4))
assert all(0 <= ya(c, l, 24000) and all(msh(24000, i) < msh(24000, i + 1) and ric(ya(c, l, i), yb(c, l, i), msh(24000, i), msh(24000, i + 1), vlo(c, i)) <= real(l) * (real(l) + 1) for i in range(24000)) for c in range(4) for l in range(5))

def KK() -> Nat: ...
def kap() -> Real: ...
def de() -> Real: ...
def il0(i0: Nat) -> Nat: ...
def oc(i0: Nat, i1: Nat) -> Real: ...
def UU(i0: Nat, i1: Nat, i2: Nat) -> Real: ...
def PH(i0: Nat, i1: Nat, i2: Nat) -> Real: ...
def CC(i0: Nat, i1: Nat, i2: Nat) -> Real: ...

def mue() -> Real:
    return -de() - sum(dl(c) for c in range(4))
def lo(c: Nat, s: Nat) -> Real:
    return 1 if s == c else dl(c) if s == 4 else -th(c) / 2 if s == 5 else 0
def ho(s: Nat) -> Real:
    return 1 if s < 4 else -mue() if s == 4 else -1 / 2
def hs(c: Nat) -> Real:
    return 1 / 100 if c == 3 else 0
@table(9, 6, MM(), KK())
def cg(n: Nat, s: Nat, p: Nat, a: Nat) -> Real:
    return oc(a, s) * UU(n, a, p)
@table(9, KK(), 6, MM())
def cr(n: Nat, a: Nat, s: Nat, p: Nat) -> Real:
    return ho(s) * PH(n, a, p) - sum(0 if oc(b, s) == 0 else CC(n, a, b) * cg(n, s, p, b) for b in range(KK()))
@table(9, MM(), 6, 6, MM())
def G4(n: Nat, p: Nat, s: Nat, e: Nat, q: Nat) -> Real:
    return G3(n, s, e, p, q) if e == s else 2 * G3(n, s, e, p, q) if s < e else 0
@table(9, 6, MM(), KK())
def Gr1(n: Nat, s: Nat, p: Nat, b: Nat) -> Real:
    return sum(0 if e < s else sum(G4(n, p, s, e, q) * cr(n, b, e, q) for q in range(MM())) for e in range(6))
def RR(n: Nat, a: Nat, b: Nat) -> Real:
    return sum(cr(n, a, s, p) * Gr1(n, s, p, b) for s in range(6) for p in range(MM()))
@table(9, MM(), KK())
def Gg(n: Nat, q: Nat, a: Nat) -> Real:
    return sum(0 if oc(a, s) == 0 else sum(cg(n, s, p, a) * G3(n, s, 4, p, q) for p in range(MM())) for s in range(6))
def gU(n: Nat, a: Nat, b: Nat) -> Real:
    return sum(UU(n, b, q) * Gg(n, q, a) for q in range(MM()))
@table(9, KK(), KK())
def Yy(n: Nat, a: Nat, b: Nat) -> Real:
    return (1 if a == b else 0) - sum(PH(n, b, q) * Gg(n, q, a) for q in range(MM()))
@table(4)
def sc(c: Nat) -> Real:
    return (1 + kap()) * (4 * cep(c - 1) * exp(4 * cb(c - 1) * hs(c)))
@table(9, MM(), MM())
def HS(n: Nat, p: Nat, q: Nat) -> Real:
    return sum(ho(s) * G3(n, s, 4, p, q) for s in range(6)) - sum(sc(c) * (Gc(n, 6 + c, 4, p, q) - Gc(n, 10 + c, 5, p, q)) for c in range(4))
@table(9, MM(), KK())
def HP(n: Nat, p: Nat, b: Nat) -> Real:
    return sum(HS(n, p, q) * PH(n, b, q) for q in range(MM()))
def QQ(n: Nat, a: Nat, b: Nat) -> Real:
    return sum(PH(n, a, p) * HP(n, p, b) for p in range(MM())) - 1 / de() * RR(n, a, b) + 2 * sum(CC(n, a, e) * Yy(n, e, b) for e in range(KK())) - sum(Yy(n, il0(c) + i, a) * Yy(n, il0(c) + i, b) for c in range(4) for i in range(nl(c)))
assert 0 < kap() and 0 < de() and sum(th(c) + (1 + 1 / kap()) * 8 * cep(c - 1) for c in range(4)) <= 1
assert all(il0(c) + i < KK() and all(oc(il0(c) + i, s) == lo(c, s) for s in range(6)) for c in range(4) for i in range(nl(c)))
assert all(psd(nl(c), lambda i, j: -gU(n, il0(c) + i, il0(c) + j) - (1 if i == j else 0)) for n in range(9) for c in range(4))

def fc(i0: Nat, i1: Nat) -> Real: ...
def VM(i0: Nat) -> Real: ...
def rex(i0: Nat, i1: Nat) -> Real: ...
def nre(i0: Nat) -> Nat: ...
def rc(i0: Nat, i1: Nat) -> Real: ...
def lam(i0: Nat) -> Real: ...
def lam1() -> Real: ...
def ma(i0: Nat) -> Real: ...
def mc(i0: Nat) -> Real: ...
def m0() -> Real: ...
def chl(i0: Nat) -> Nat: ...

def HH(l: Nat, m: Real, r: Real) -> Real:
    return m ** (2 * l + 1) * boys(l, m ** 2 * r ** 2)
@table(50002)
def me2(i: Nat) -> Real:
    return msh(50000, i)
@table(50001, 4, 7)
def Hlo(i: Nat, l: Nat, j: Nat) -> Real:
    return HH(l, 1 / sqrt(wk(0, me2(i + 1)) + VM(j)), me2(i + 1)) if me2(i) < me2(i + 1) else 0
@table(50001, 4, 7)
def Hhi(i: Nat, l: Nat, j: Nat) -> Real:
    return HH(l, 1 / sqrt((wk(0, me2(i)) if me2(i) < me2(i + 1) and me2(i + 1) <= 1.37 else wp(1)) + VM(j)), me2(i))
def ff(n: Nat, j: Nat) -> Real:
    return fc(n, j) * (2 / sqrt(pi) * 2 ** chl(n))
@table(50001, 7)
def Fm(i: Nat, n: Nat) -> Real:
    return sum(ff(n, j) * ((Hlo(i, chl(n), j) + Hhi(i, chl(n), j)) / 2) for j in range(7))
@table(50001, 7)
def Fr(i: Nat, n: Nat) -> Real:
    return sum(abs(ff(n, j)) * ((Hhi(i, chl(n), j) - Hlo(i, chl(n), j)) / 2) for j in range(7))
def Rm(i: Nat, a: Nat, l: Nat, k: Nat) -> Real:
    return sum(rc(a, j) * ((glo(rex(l, j) - 7 / 10, k, me2(i), me2(i + 1)) + ghi(rex(l, j) - 7 / 10, k, me2(i), me2(i + 1))) / 2) for j in range(nre(l)))
def Rr(i: Nat, a: Nat, l: Nat, k: Nat) -> Real:
    return sum(abs(rc(a, j)) * ((ghi(rex(l, j) - 7 / 10, k, me2(i), me2(i + 1)) - glo(rex(l, j) - 7 / 10, k, me2(i), me2(i + 1))) / 2) for j in range(nre(l)))
def mrad(a: Real, e: Real, b: Real, f: Real) -> Real:
    return abs(a) * f + e * (abs(b) + f)
def dsq(a: Real, e: Real, b: Real, f: Real) -> Real:
    return (abs(a - b) + e + f) ** 2
def EC() -> Real:
    return m0() * sqrt(pi / 1.4) ** 3 + sum(mc(j) * sqrt(pi / (ma(j) + 1.4)) ** 3 for j in range(21))
assert 0 < lam1() and all(0 < lam(n) and chl(n) < 4 and 0 < VM(n) for n in range(7)) and all(7 / 10 < rex(l, j) for l in range(4) for j in range(nre(l))) and all(0 < ma(j) for j in range(21))
assert all(lam1() * dsq(sum(Fm(i, n) * Rm(i, 2 + n, chl(n), 2 * chl(n)) for n in range(7)), sum(mrad(Fm(i, n), Fr(i, n), Rm(i, 2 + n, chl(n), 2 * chl(n)), Rr(i, 2 + n, chl(n), 2 * chl(n))) for n in range(7)), Rm(i, 1, 0, 0), Rr(i, 1, 0, 0))
    + sum(lam(n) * dsq(Fm(i, n) * Rm(i, 0, 0, chl(n)), mrad(Fm(i, n), Fr(i, n), Rm(i, 0, 0, chl(n)), Rr(i, 0, 0, chl(n))), Rm(i, 9 + n, chl(n), chl(n)), Rr(i, 9 + n, chl(n), chl(n))) for n in range(7))
    + sum(gup(-mc(j), ma(j), me2(i), me2(i + 1)) for j in range(21)) <= m0() for i in range(50001))


def om(l: Nat, m: Nat) -> Real:
    return (real(1) if m == 0 else 1) if l == 0 else (real(1) if m == 0 else real(1) if m == 1 else real(1) if m == 2 else 1) if l == 1 else (real(3) if m == 0 else real(3) if m == 1 else real(3) if m == 2 else real(0.75) if m == 3 else real(0.25) if m == 4 else 1) if l == 2 else (real(15) if m == 0 else real(3.75) if m == 1 else real(0.625) if m == 2 else real(0.625) if m == 3 else real(0.375) if m == 4 else real(0.375) if m == 5 else real(0.25) if m == 6 else 1) if l == 3 else 1
def yc(l: Nat, m: Nat, u: Nat) -> Real:
    return ((real(1) if u == 0 else 0) if m == 0 else 0) if l == 0 else ((real(1) if u == 0 else 0) if m == 0 else (real(1) if u == 0 else 0) if m == 1 else (real(1) if u == 0 else 0) if m == 2 else 0) if l == 1 else ((real(1) if u == 0 else 0) if m == 0 else (real(1) if u == 0 else 0) if m == 1 else (real(1) if u == 0 else 0) if m == 2 else (real(1) if u == 0 else real(-1) if u == 1 else 0) if m == 3 else (real(2) if u == 0 else real(-1) if u == 1 else real(-1) if u == 2 else 0) if m == 4 else 0) if l == 2 else ((real(1) if u == 0 else 0) if m == 0 else (real(1) if u == 0 else real(-1) if u == 1 else 0) if m == 1 else (real(1) if u == 0 else real(-3) if u == 1 else 0) if m == 2 else (real(1) if u == 0 else real(-3) if u == 1 else 0) if m == 3 else (real(4) if u == 0 else real(-1) if u == 1 else real(-1) if u == 2 else 0) if m == 4 else (real(4) if u == 0 else real(-1) if u == 1 else real(-1) if u == 2 else 0) if m == 5 else (real(2) if u == 0 else real(-3) if u == 1 else real(-3) if u == 2 else 0) if m == 6 else 0) if l == 3 else 0
def ykk(l: Nat, m: Nat, u: Nat) -> Nat:
    return ((0 if u == 0 else 0) if m == 0 else 0) if l == 0 else ((100 if u == 0 else 0) if m == 0 else (10 if u == 0 else 0) if m == 1 else (1 if u == 0 else 0) if m == 2 else 0) if l == 1 else ((110 if u == 0 else 0) if m == 0 else (101 if u == 0 else 0) if m == 1 else (11 if u == 0 else 0) if m == 2 else (200 if u == 0 else 20 if u == 1 else 0) if m == 3 else (2 if u == 0 else 200 if u == 1 else 20 if u == 2 else 0) if m == 4 else 0) if l == 2 else ((111 if u == 0 else 0) if m == 0 else (201 if u == 0 else 21 if u == 1 else 0) if m == 1 else (300 if u == 0 else 120 if u == 1 else 0) if m == 2 else (30 if u == 0 else 210 if u == 1 else 0) if m == 3 else (102 if u == 0 else 300 if u == 1 else 120 if u == 2 else 0) if m == 4 else (12 if u == 0 else 30 if u == 1 else 210 if u == 2 else 0) if m == 5 else (3 if u == 0 else 201 if u == 1 else 21 if u == 2 else 0) if m == 6 else 0) if l == 3 else 0
def yk(l: Nat, m: Nat, u: Nat, k: Nat) -> Nat:
    return ykk(l, m, u) // 100 if k == 0 else ykk(l, m, u) // 10 % 10 if k == 1 else ykk(l, m, u) % 10
def sft(s: Real, d: Real) -> Real:
    return 2 * (1 / sqrt(s)) / sqrt(pi) * boys(0, (1 / sqrt(s)) ** 2 * d)
def rk(c: Nat) -> Nat:
    return 3 if c == 3 else c - 1
def Eref(t: Real) -> Real:
    return sum(cq(rk(c), i) * sum(cq(rk(e), j) * sft(cv(rk(c), i) + cv(rk(e), j), d2(t, c, e)) for e in range(4) for j in range(nq(rk(e)))) for c in range(4) for i in range(nq(rk(c))))
def MG(c: Nat, n: Nat, m: Nat, e: Nat, k: Nat, o: Nat) -> Real:
    return sum(0 if fc(n, i) * yc(chl(n), m, u) == 0 else fc(n, i) * yc(chl(n), m, u) * sum(0 if fc(k, j) * yc(chl(k), o, v) == 0 else fc(k, j) * yc(chl(k), o, v) * (
        2 * (1 / sqrt(VM(i) + VM(j))) / sqrt(pi) * ((-1) ** (yk(chl(k), o, v, 0) + yk(chl(k), o, v, 1) + yk(chl(k), o, v, 2)) * qm_hermite_coulomb((1 / sqrt(VM(i) + VM(j))) ** 2,
        yk(chl(n), m, u, 0) + yk(chl(k), o, v, 0), yk(chl(n), m, u, 1) + yk(chl(k), o, v, 1), yk(chl(n), m, u, 2) + yk(chl(k), o, v, 2), cen(0, c, 0) - cen(0, e, 0), cen(0, c, 1) - cen(0, e, 1), cen(0, c, 2) - cen(0, e, 2))))
        for j in range(7) for v in range(3)) for i in range(7) for u in range(3))
assert psd(98, lambda a, b: (1 / om(chl(a // 7 % 7), a % 7) if a == b else 0) - MG(a // 7 // 7, a // 7 % 7, a % 7, b // 7 // 7, b // 7 % 7, b % 7))

def hn() -> Nat: ...
def hx(i0: Nat) -> Real: ...
def hA(i0: Nat, i1: Nat) -> Real: ...
def hC(i0: Nat, i1: Nat) -> Real: ...

UB = -150.84851
def hZ(c: Nat) -> Real:
    return real(8) if c < 2 else real(1)
def b0(x: Real) -> Real:
    return boys(0, x) if x < 1 / 1024 else erf(sqrt(x)) / sqrt(x) * (sqrt(pi) / 2)
@table(hn(), hn())
def hK(p: Nat, q: Nat) -> Real:
    return prod(qm_product(hx(p), hA(p, k), 0, hx(q), hA(q, k), 0, 0) for k in range(3)) / (hx(p) + hx(q))
@table(hn(), hn(), 3)
def hP(p: Nat, q: Nat, k: Nat) -> Real:
    return (hx(p) * hA(p, k) + hx(q) * hA(q, k)) / (hx(p) + hx(q))
@table(hn(), hn())
def hS(p: Nat, q: Nat) -> Real:
    return prod(qm_overlap(hx(p), hA(p, k), 0, hx(q), hA(q, k), 0) for k in range(3))
def h1(p: Nat, q: Nat) -> Real:
    return sum(prod(qm_slopes(hx(p), hA(p, j), 0, hx(q), hA(q, j), 0) if j == k else qm_overlap(hx(p), hA(p, j), 0, hx(q), hA(q, j), 0) for j in range(3)) / 2 for k in range(3)) - sum(hZ(c) * (2 * pi * hK(p, q) * boys(0, (hx(p) + hx(q)) * sum((hP(p, q, k) - cen(1.8, c, k)) ** 2 for k in range(3)))) for c in range(4))
@table(9, 9)
def hW(i: Nat, j: Nat) -> Real:
    return sum(hC(j, p) * sum(hS(p, q) * hC(i, q) for q in range(hn())) for p in range(hn())) - sum(hW(k, j) * hW(k, i) / hW(k, k) for k in range(i))
@table(9, hn())
def hU(i: Nat, p: Nat) -> Real:
    return (hC(i, p) - sum(hW(k, i) / sqrt(hW(k, k)) * hU(k, p) for k in range(i))) / sqrt(hW(i, i))
@table(hn(), hn())
def hD(p: Nat, q: Nat) -> Real:
    return sum(hU(i, p) * hU(i, q) for i in range(9))
def h2(p: Nat, q: Nat, r: Nat, s: Nat) -> Real:
    a = hx(p) + hx(q)
    b = hx(r) + hx(s)
    return hK(p, q) * hK(r, s) / sqrt(a + b) * b0(a * b / (a + b) * sum((hP(p, q, k) - hP(r, s, k)) ** 2 for k in range(3)))
@table(hn(), hn())
def hJ(p: Nat, q: Nat) -> Real:
    return 0 if p < q else sum((1 if s == r else 2) * ((4 * hD(p, q) * hD(r, s) - hD(p, s) * hD(q, r) - hD(p, r) * hD(q, s)) * h2(p, q, r, s)) for r in range(hn()) for s in range(r + 1))
assert all(0 < hx(p) for p in range(hn())) and all(0 < hW(i, i) for i in range(9))
assert show(sum(hZ(c) * hZ(e) / sqrt(d2(1.8, c, e)) for c in range(4) for e in range(c)) + sum((hD(p, q) + hD(p, q)) * h1(p, q) for p in range(hn()) for q in range(hn())) + 2 * pi ** 2 * sqrt(pi) * sum((1 if q == p else 2) * hJ(p, q) for p in range(hn()) for q in range(p + 1)) / 2) < UB

def idx(i0: Nat, i1: Nat, i2: Nat, i3: Nat, i4: Nat) -> Nat: ...
def gi(i0: Nat, i1: Nat, i2: Nat) -> Nat: ...
def eta(i0: Nat) -> Real: ...
def wt(i0: Nat, i1: Nat) -> Real: ...
def tm(i0: Nat, i1: Nat, i2: Nat) -> Real: ...

LB = -162.7423
def kl(k: Nat) -> Nat:
    return 0 if k < 2 else chl((k - 2) % 7)
@table(9, KK())
def nn(n: Nat, a: Nat) -> Real:
    return gU(n, a, a)
def ind(a: Nat, b: Nat, i: Nat, j: Nat, x: Real) -> Real:
    return (x if b == j else 0) if a == i else 0
def FM(n: Nat, a: Nat, b: Nat) -> Real:
    return sum(ind(a, b, gi(c, 1, 0), gi(c, 0, 0), 1) + ind(a, b, gi(c, 0, 0), gi(c, 0, 0), -(1 / (2 * lam1()))) + sum(
        ind(a, b, gi(c, 2 + k, m), gi(c, 9 + k, m), -om(chl(k), m))
        + ind(a, b, gi(c, 0, 0), gi(c, 0, 0), -om(chl(k), m) * ((1 + eta(k)) / 2 * nn(n, gi(c, 2 + k, m))))
        + ind(a, b, gi(c, 2 + k, m), gi(c, 2 + k, m), -om(chl(k), m) * ((3 / 2 + eta(k) / 2 + 1 / eta(k)) * nn(n, gi(c, 0, 0)) + 1 / (2 * lam(k))))
        for k in range(7) for m in range(7)) for c in range(2))
def En1(n: Nat) -> Real:
    return 18 * mue() - 2 * sum(wt(n, a) * nn(n, a) for a in range(KK())) - 2 * EC()
def En2(n: Nat) -> Real:
    return 18 * (2 * c0(0) + c0(1) + c0(2) + c0(3) - se(wp(0))) - Eref(tn(n)) / 2
def ZZ(c: Nat) -> Real:
    return real(8) if c < 2 else real(1)
def nlo(n: Nat, t: Real) -> Real:
    return sum(ZZ(c) * ZZ(e) * (3 / 2 * tm(n, c, e) - tm(n, c, e) ** 3 / 2 * d2(t, c, e)) for c in range(4) for e in range(c))
assert all(0 < eta(k) for k in range(7))
assert all(yc(l, m, u) == 0 or (idx(c, l, m, j, u) < MM() and pc(idx(c, l, m, j, u)) == c and pa(idx(c, l, m, j, u)) == rex(l, j) and all(pl(idx(c, l, m, j, u), k) == yk(l, m, u, k) for k in range(3))) for c in range(2) for l in range(4) for m in range(7) for j in range(nre(l)) for u in range(3))
assert all(gi(c, k, m) < KK() and all(oc(gi(c, k, m), s) == (1 if s == 4 else 0) for s in range(6)) and all(UU(n, gi(c, k, m), p) == sum(rc(k, j) * yc(kl(k), m, u) if idx(c, kl(k), m, j, u) == p else 0 for j in range(nre(kl(k))) for u in range(3)) for p in range(MM())) for n in range(9) for c in range(2) for k in range(16) for m in range(7))
assert all(wt(n, a) == 0 or (0 <= wt(n, a) and all(oc(a, s) == (1 if s == 4 else 0) for s in range(6))) for n in range(9) for a in range(KK()))
assert cZ(0) == 8 and cZ(1) == 1 and cZ(2) == 1 and cZ(3) == 0 and cep(3) == 0 and nq(2) == 0 and nc(3) == nc(2) and all(ca(3, j) == ca(2, j) and cc(2, j) <= 0 for j in range(nc(2)))
assert all(0 <= tm(n, c, e) for n in range(8) for c in range(4) for e in range(4))
assert all(LB <= show(En1(n + i) + En2(n + i) + nlo(n, tn(n + i))) for n in range(8) for i in range(2))
assert all(psd(KK(), lambda a, b: QQ(n, a, b) + (FM(n, a, b) + (wt(n, a) if a == b else 0))) for n in range(9))
```

The certificate's arrays, by value or by size: fc: 7 × 7; VM = [0.004, 0.01, 0.025, 0.0625, 0.15625, 0.390625, 0.9765625]; rex: 4 × 20; nre = [20, 11, 5, 4]; rc: 16 × 20; eta = [0.02, 0.06090179725064799, 0.02, 0.03050230835264704, 0.02, 0.02, 0.02]; lam = [0.4, 1.2180359450129599, 0.4, 0.6100461670529408, 0.4, 0.4, 0.4]; lam1 = 51.38657076993399; ma: 21; mc: 21; m0 = 0.0005361973966436086; wp = [0.5448943631749573, 0.005416404212733056, 0.019111062544190354]; wcf = [0.0009779416080199072, 0.2353068659852623, 0.0041923848559352805, 3.064683334541949]; WS = [0.05, 0.2, 1.0, 4.0]; chl = [0, 0, 1, 1, 2, 2, 3]; th = [0.319, 0.319, 0.115, 0.11]; dl = [0.003, 0.003, 0.1025, 0.078]; kap = 1.72; de = 0.113099; ya: 4 × 5 × 24001; yb: 4 × 5 × 24001; nl = [14, 14, 14, 15]; il0 = [0, 14, 28, 42, 57]; KK = 176; MM = 446; pc: 446; pa: 446; pl: 446 × 3; cZ = [8.0, 1.0, 1.0, 0.0]; cep = [0.00055, 0.0032, 0.0065, 0.0]; cb = [300000.0, 250.0, 13.0, 0.0]; cq: 4 × 10; cv: 4 × 10; nq = [10, 4, 0, 4]; ca: 4 × 18; cc: 4 × 18; nc = [18, 10, 9, 9]; c0 = [-0.0002, -0.09, -0.11, -1e-06]; idx: 2 × 4 × 7 × 20 × 3; gi: 2 × 16 × 7; oc: 176 × 6; UU: 9 × 176 × 446; PH: 9 × 176 × 446; CC: 9 × 176 × 176; wt: 9 × 176; hn = 100; hx: 100; hA: 100 × 3; hC: 9 × 100; tm: 8 × 4 × 4.

The calls to `show` printed:

```text
[-150.8485157174715513145324 +/- 1.11e-6]
[-162.7421580179743111349566 +/- 4.52e-15]
[-162.7382523353996106041386 +/- 5.00e-15]
[-162.7389748011333249211319 +/- 4.54e-15]
[-162.7383635106865761160710 +/- 5.03e-15]
[-162.7398191136562264208498 +/- 4.54e-15]
[-162.7389072936207937564168 +/- 5.03e-15]
[-162.7389255477749011175037 +/- 4.99e-15]
[-162.7382442849393158340598 +/- 5.01e-15]
[-162.7377998780581358634345 +/- 5.00e-15]
[-162.7367662898532079396308 +/- 5.00e-15]
[-162.7364270429661932959586 +/- 4.99e-15]
[-162.7356212779452432903859 +/- 4.91e-15]
[-162.7371333618667055692653 +/- 5.00e-15]
[-162.7358788909731897170952 +/- 4.92e-15]
[-162.7367331913856789288308 +/- 4.99e-15]
[-162.7356596528265403750479 +/- 4.91e-15]
```

## Proof

Comments that start with `-->` or `/->` are Lean's own output: what is new in the first goal and its hypotheses before the next tactic, apart from very long entries. In them, … is a subterm that hasn't changed since that goal or hypothesis was last shown.

```lean
-- Left out here: 1290 repetitive declarations (Config, unit, unitOf, …, Facts).
section
noncomputable section
namespace HO
open Real Finset QM Numerics
macro "isp" : tactic => `(tactic| simp (disch := fun_prop) only [integral_add, integral_sub, integral_finsetSum, integral_const_mul, integral_div, integral_neg])
macro "isp_at" h:ident : tactic => `(tactic| simp (disch := fun_prop) only [integral_add, integral_sub, integral_finsetSum, integral_const_mul, integral_div, integral_neg] at $h:ident)
theorem seq {n : ℕ} {f g : ℕ → ℝ} (h : ∀ i < n, f i = g i) : ∑ i ∈ range n, f i = ∑ i ∈ range n, g i :=
  sum_congr rfl fun i hi => h i (mem_range.1 hi)
theorem sle {n : ℕ} {f g : ℕ → ℝ} (h : ∀ i < n, f i ≤ g i) : ∑ i ∈ range n, f i ≤ ∑ i ∈ range n, g i :=
  sum_le_sum fun i hi => h i (mem_range.1 hi)
def Ce (t : ℝ) (c : ℕ) : Space := !₂[cen t c 0, cen t c 1, cen t c 2]
theorem Ce_ap (t c) (k : Fin 3) : Ce t c k = cen t c k := by fin_cases k <;> rfl
theorem nsq (x : Space) : ‖x‖^2 = x 0^2 + x 1^2 + x 2^2 := by
  rw [EuclideanSpace.real_norm_sq_eq, Fin.sum_univ_three]
theorem d2_eq (t c e) : d2 t c e = ‖Ce t c - Ce t e‖^2 := by
  simp [nsq, d2, sum_range_succ, Ce_ap]
theorem Ce_still (t s) {c} (h : c ≠ 3) : Ce t c = Ce s c := by simp [Ce, cen, h]
structure In (r s x : ℝ) : Prop where
  z : 0 ≤ r
  l : r ≤ x
  u : r < s → x ≤ s
theorem msh_nn (N i) : 0 ≤ msh N i := by unfold msh; /-> ⊢ 0 ≤ if i = 0 ∨ N < i then 0 else rexp (3 * (↑i / ↑N * 2 - 1) + 9 * (↑i / ↑N * 2 - 1) ^ 5 - 1) -/ split_ifs <;> positivity
theorem msh_in (N : ℕ) {x} (h : msh N N ≤ x) : In (msh N N) (msh N (N+1)) x :=
  ⟨msh_nn _ _, h, fun h => by
    --> ⊢ x ≤ msh N (N + 1)
    have : msh N (N+1) = 0 := by simp [msh]
    linarith [msh_nn N N]⟩
theorem cover (N : ℕ) {x : ℝ} (hx : 0 ≤ x) : ∃ i < N+1, In (msh N i) (msh N (i+1)) x := by
  by_contra! h
  --> h : ∀ i < N + 1, ¬In (msh N i) (msh N (i + 1)) x  ⊢ False
  have : ∀ i < N+1, msh N i ≤ x := by
    intro i
    --> i : ℕ  ⊢ i < N + 1 → msh N i ≤ x
    induction i with
    --> ⊢ 0 < N + 1 → msh N 0 ≤ x
    | zero => simpa [msh] using hx
    | succ i ih =>
      --> ih : i < N + 1 → msh N i ≤ x  ⊢ i + 1 < N + 1 → msh N (i + 1) ≤ x
      intro hi; by_contra! g
      --> hi : i + 1 < N + 1;  g : x < msh N (i + 1)  ⊢ False
      exact h i (by omega) ⟨msh_nn _ _, ih (by omega), fun _ => g.le⟩
  exact h N (by omega) (msh_in N (this N (by omega)))
theorem In.g {r s x a} (h : In r s x) (ha : 0 < a) (k) :
    glo a k r s ≤ x^k * exp (-a*x^2) ∧ x^k * exp (-a*x^2) ≤ ghi a k r s := by
  obtain ⟨z, l, u⟩ := h
  --> z : 0 ≤ r;  l : r ≤ x;  u : r < s → x ≤ s
  have hx := z.trans l
  --> hx : 0 ≤ x
  unfold glo ghi; split_ifs with g
  --> g : r < s
  --> ⊢ r ^ k * rexp (-a * s ^ 2) ≤ x ^ k * rexp (-a * x ^ 2) ∧ x ^ k * rexp (-a * x ^ 2) ≤ s ^ k * rexp (-a * r ^ 2)
  · have u := u g
    --> u : x ≤ s
    have := hx.trans u
    --> this : 0 ≤ s
    simp only [neg_mul]; /-> ⊢ r ^ k * rexp (-(a * s ^ 2)) ≤ x ^ k * rexp (-(a * x ^ 2)) ∧ x ^ k * rexp (-(a * x ^ 2)) ≤ s ^ k * rexp (-(a * r ^ 2)) -/ constructor <;> gcongr
  --> g : ¬r < s
  --> ⊢ 0 ≤ x ^ k * rexp (-a * x ^ 2) ∧ x ^ k * rexp (-a * x ^ 2) ≤ ↑k.factorial * rexp (1 / (2 * a) - a * r ^ 2 / 2)
  refine ⟨by positivity, ?_⟩
  --> ⊢ x ^ k * rexp (-a * x ^ 2) ≤ ↑k.factorial * rexp (1 / (2 * a) - a * r ^ 2 / 2)
  have h1 := pow_div_factorial_le_exp x hx k
  --> h1 : x ^ k / ↑k.factorial ≤ rexp x
  rw [div_le_iff₀' (by positivity)] at h1
  --> h1 : x ^ k ≤ ↑k.factorial * rexp x
  grw [h1]; rw [mul_assoc, ← exp_add]; gcongr
  --> ⊢ x + -a * x ^ 2 ≤ 1 / (2 * a) - a * r ^ 2 / 2
  have : a*r^2 ≤ a*x^2 := by gcongr
  have : 0 ≤ (a*x-1)^2/(2*a) := by positivity
  have : (a*x-1)^2/(2*a) = a*x^2/2-x+1/(2*a) := by field_simp; /-> ⊢ (a * x - 1) ^ 2 = a * x * (a * x - 2) + 1 -/ ring
  linarith
theorem In.up {r s x a} (h : In r s x) (ha : 0 < a) (c) : c * exp (-a*x^2) ≤ gup c a r s := by
  have := h.g ha 0
  --> this : glo a 0 r s ≤ x ^ 0 * rexp (-a * x ^ 2) ∧ x ^ 0 * rexp (-a * x ^ 2) ≤ ghi a 0 r s
  simp only [pow_zero, one_mul] at this
  --> this : glo a 0 r s ≤ rexp (-a * x ^ 2) ∧ rexp (-a * x ^ 2) ≤ ghi a 0 r s
  unfold gup; /-> ⊢ c * rexp (-a * x ^ 2) ≤ c * if c < 0 then glo a 0 r s else ghi a 0 r s -/ split_ifs <;> nlinarith [this.1, this.2]
theorem wraw_mono (h : En.Facts) {r s} (z : 0 ≤ r) (l : r ≤ s) : wraw r ≤ wraw s := by
  obtain ⟨_, _, a, _, b⟩ := h.1
  --> left✝² : 0 < wp 1;  left✝¹ : wp 1 ≤ wp 0;  a : 0 ≤ wp 2;  left✝ : wp 0 ≤ wraw 1.37
  --> b : ∀ j < 4, 0 ≤ wcf j ∧ 0 < WS j
  refine add_le_add (by gcongr) (sle fun j hj => ?_)
  --> j : ℕ;  hj : j < 4  ⊢ wcf j * (r ^ 2 / (r ^ 2 + WS j)) ^ 2 ≤ wcf j * (s ^ 2 / (s ^ 2 + WS j)) ^ 2
  obtain ⟨c, d⟩ := b j hj
  --> c : 0 ≤ wcf j;  d : 0 < WS j
  have : r^2 ≤ s^2 := by gcongr
  gcongr _ * ?_ ^ 2
  --> ⊢ r ^ 2 / (r ^ 2 + WS j) ≤ s ^ 2 / (s ^ 2 + WS j)
  rw [div_le_div_iff₀ (by positivity) (by positivity)]; /-> ⊢ r ^ 2 * (s ^ 2 + WS j) ≤ s ^ 2 * (r ^ 2 + WS j) -/ nlinarith
theorem wk_mono (h : En.Facts) (k) {r s} (z : 0 ≤ r) (l : r ≤ s) : wk k r ≤ wk k s := by
  unfold wk; split_ifs
  --> h✝ : k = 0  ⊢ min (wp 0) (wraw r) ≤ min (wp 0) (wraw s)
  exacts [min_le_min le_rfl (wraw_mono h z l), le_rfl]
theorem wk_lo (h : En.Facts) (k) {r} (z : 0 ≤ r) : wp 1 ≤ wk k r := by
  refine le_trans ?_ (wk_mono h k le_rfl z)
  --> ⊢ wp 1 ≤ wk k 0
  unfold wk; /-> ⊢ wp 1 ≤ if k = 0 then min (wp 0) (wraw 0) else wp 0 -/ split_ifs <;> simp [wraw, h.1.2.1]
theorem wk_pos (h : En.Facts) (k) {r} (z : 0 ≤ r) : 0 < wk k r := h.1.1.trans_le (wk_lo h k z)
theorem wk_hi (k r) : wk k r ≤ wp 0 := by unfold wk; /-> ⊢ (if k = 0 then min (wp 0) (wraw r) else wp 0) ≤ wp 0 -/ split_ifs <;> simp
theorem wk_far (h : En.Facts) {r} (z : 1.37 ≤ r) : wk 0 r = wp 0 := by
  simpa [wk] using h.1.2.2.2.1.trans (wraw_mono h (by norm_num) z)
def Rep (k : ℕ) (r : ℝ) := ∑ j ∈ range (nq k), cq k j * softCoulomb (1/√(wk k r + cv k j)) r - se (wk k r) + se (wp 0)
def gsum (k : ℕ) (r : ℝ) := ∑ j ∈ range (nc k), cc k j * exp (-ca k j * r^2)
def Sr (k : ℕ) (r : ℝ) := cep k * exp (-(4*cb k)*r^2) / r^2
theorem pot_le (h : En.Facts) {k} (hk : k < 4) {x} (hx : 0 < x) :
    gsum k x + c0 k ≤ Sr k x - cZ k / x + Rep k x := by
  obtain ⟨i, hi, I⟩ := cover 600000 hx.le
  --> i : ℕ;  hi : i < 600000 + 1;  I : In (msh 600000 i) (msh 600000 (i + 1)) x
  obtain ⟨A, B⟩ := h.2.2.1 i hi k hk
  --> A : c0 k ≤ potok k (msh 600000 i) (msh 600000 (i + 1))
  --> B : 0 < msh 600000 i ∨ 0 < msh 600000 (i + 1) ∧ cZ k * msh 600000 (i + 1) ≤ cep k * rexp (-(4 * cb k) * msh 600000 (i + 1) ^ 2)
  obtain ⟨e, b, z, q, a⟩ := h.2.1 k hk
  --> e : 0 ≤ cep k;  b : 0 ≤ cb k;  z : 0 ≤ cZ k;  q : ∀ j < nq k, 0 ≤ cq k j ∧ 0 < cv k j
  --> a : ∀ j < nc k, 0 < ca k j
  generalize msh 600000 i = r at *
  --> r : ℝ;  I : In r (msh 600000 (i + 1)) x;  A : c0 k ≤ potok k r (msh 600000 (i + 1))
  --> B : 0 < r ∨ 0 < msh 600000 (i + 1) ∧ cZ k * msh 600000 (i + 1) ≤ cep k * rexp (-(4 * cb k) * msh 600000 (i + 1) ^ 2)
  generalize msh 600000 (i+1) = s at *
  --> s : ℝ;  I : In r s x;  A : c0 k ≤ potok k r s
  --> B : 0 < r ∨ 0 < s ∧ cZ k * s ≤ cep k * rexp (-(4 * cb k) * s ^ 2)
  have h1 : gsum k x ≤ _ := sle fun j hj => I.up (a j hj) (cc k j)
  --> h1 : gsum k x ≤ ∑ i ∈ range (nc k), gup (cc k i) (ca k i) r s
  have l := I.l
  --> l : r ≤ x
  have w0 := wk_pos h k I.z
  --> w0 : 0 < wk k r
  have w1 := wk_pos h k hx.le
  --> w1 : 0 < wk k x
  have h2 : se (wk k x) ≤ se (wk k r) := by unfold se; gcongr; /-> ⊢ wk k r ≤ wk k x -/ exact wk_mono h k I.z l
  unfold potok ulo at A; unfold Rep Sr
  --> A : c0 k ≤ (if r < s then (cep k * rexp (-(4 * cb k) * s ^ 2) / s ^ 2 - cZ k / if 0 < r then r else s) + ∑ j ∈ range (nq k), cq k j * (erf (1 / √(wk k s + cv k j) * s) / s) else -cZ k / r) - se (wk k r) + se (wp 0) - ∑ j ∈ range (nc k), gup (cc k j) (ca k j) r s
  --> ⊢ gsum k x + c0 k ≤ cep k * rexp (-(4 * cb k) * x ^ 2) / x ^ 2 - cZ k / x + (∑ j ∈ range (nq k), cq k j * softCoulomb (1 / √(wk k x + cv k j)) x - se (wk k x) + se (wp 0))
  by_cases g : r < s
  --> g : r < s
  · rw [if_pos g] at A
    --> A : c0 k ≤ … - se (wk k r) + se (wp 0) - …
    have u := I.u g
    --> u : x ≤ s
    have hs := hx.trans_le u
    --> hs : 0 < s
    have h3 : ∑ j ∈ range (nq k), cq k j * (Numerics.erf (1/√(wk k s+cv k j)*s)/s) ≤ ∑ j ∈ range (nq k), cq k j * softCoulomb (1/√(wk k x + cv k j)) x := sle fun j hj => by
      --> j : ℕ;  hj : j < nq k
      --> ⊢ cq k j * (erf (1 / √(wk k s + cv k j) * s) / s) ≤ cq k j * softCoulomb (1 / √(wk k x + cv k j)) x
      obtain ⟨q, v⟩ := q j hj
      --> q : 0 ≤ cq k j;  v : 0 < cv k j
      rw [← softCoulomb_eq_erf _ hs.ne']; gcongr _ * ?_
      --> ⊢ softCoulomb (1 / √(wk k s + cv k j)) s ≤ softCoulomb (1 / √(wk k x + cv k j)) x
      refine le_trans ?_ (softCoulomb_mono x (a := 1/√(wk k s+cv k j)) (by gcongr; /-> ⊢ wk k x ≤ wk k s -/ exact wk_mono h k hx.le u))
      --> ⊢ softCoulomb (1 / √(wk k s + cv k j)) s ≤ (fun x_1 => softCoulomb x_1 x) (1 / √(wk k s + cv k j))
      simp only [softCoulomb_eq_boys]; gcongr _ * ?_; apply boys_antitone; /-> ⊢ (1 / √(wk k s + cv k j)) ^ 2 * x ^ 2 ≤ (1 / √(wk k s + cv k j)) ^ 2 * s ^ 2 -/ gcongr
    have h4 : cep k * exp (-(4*cb k)*s^2)/x^2 ≤ cep k * exp (-(4*cb k)*x^2)/x^2 := by simp only [neg_mul]; /-> ⊢ cep k * rexp (-(4 * cb k * s ^ 2)) / x ^ 2 ≤ cep k * rexp (-(4 * cb k * x ^ 2)) / x ^ 2 -/ gcongr
    have p : 0 ≤ cep k * exp (-(4*cb k)*s^2) := by positivity
    generalize cep k * exp (-(4*cb k)*s^2) = E at *
    --> E : ℝ;  A : c0 k ≤ (E / s ^ 2 - cZ k / if 0 < r then r else s) + … - se (wk k r) + se (wp 0) - …
    --> B : 0 < r ∨ 0 < s ∧ cZ k * s ≤ E;  h4 : E / x ^ 2 ≤ cep k * rexp (-(4 * cb k) * x ^ 2) / x ^ 2
    --> p : 0 ≤ E
    split_ifs at A with g0
    --> g0 : 0 < r;  A : c0 k ≤ E / s ^ 2 - cZ k / r + … - se (wk k r) + se (wp 0) - …
    · have : E/s^2 ≤ E/x^2 := by gcongr
      have : cZ k/x ≤ cZ k/r := by gcongr
      linarith
    --> g0 : ¬0 < r;  A : c0 k ≤ E / s ^ 2 - cZ k / s + … - se (wk k r) + se (wp 0) - …
    · have B := (B.resolve_left g0).2
      --> B : cZ k * s ≤ E
      have : E/s^2-cZ k/s ≤ E/x^2-cZ k/x := calc
        _ = (E-cZ k*s)/s^2 := by field_simp
        _ ≤ (E-cZ k*x)/x^2 := by gcongr; /-> ⊢ 0 ≤ E - cZ k * x -/ nlinarith
        _ = _ := by field_simp
      linarith
  --> g : ¬r < s
  · rw [if_neg g, neg_div] at A
    --> A : c0 k ≤ -(cZ k / r) - se (wk k r) + se (wp 0) - ∑ j ∈ range (nc k), gup (cc k j) (ca k j) r s
    have : 0 < r := B.elim id fun B => by linarith [B.1]
    have : cZ k/x ≤ cZ k/r := by gcongr
    have : 0 ≤ cep k * exp (-(4*cb k)*x^2)/x^2 := by positivity
    have : 0 ≤ ∑ j ∈ range (nq k), cq k j * softCoulomb (1/√(wk k x + cv k j)) x :=
      sum_nonneg fun j hj => mul_nonneg (q j (mem_range.1 hj)).1 (softCoulomb_nonneg (by positivity) _)
    linarith
def ip (f g : Space → ℝ) := ∫ x, f x * g x
theorem ip_comm (f g) : ip f g = ip g f := by simp only [ip, mul_comm]
def lin (K : ℕ) (z : ℕ → ℝ) (F : ℕ → Space → ℝ) (x : Space) := ∑ a ∈ range K, z a * F a x
theorem t_lin {K z F} (h : ∀ a, Trial (F a)) : Trial (lin K z F) := Trial.sum _ fun a _ => (h a).const_mul _
theorem ip_lin {K z F g} (h : ∀ a, Trial (F a)) (hg : Trial g) : ip (lin K z F) g = ∑ a ∈ range K, z a * ip (F a) g := by
  simp only [ip, lin, sum_mul, mul_assoc]; isp
theorem ip_lin' {K z F g} (h : ∀ a, Trial (F a)) (hg : Trial g) : ip g (lin K z F) = ∑ a ∈ range K, z a * ip g (F a) := by
  simp only [ip_comm g, ip_lin h hg]
def ga (a : ℝ) (C x : Space) := exp (-|a| * ‖x-C‖^2)
theorem ga_eq {a} (h : 0 ≤ a) (C x) : ga a C x = exp (-a*‖x-C‖^2) := by rw [ga, abs_of_nonneg h]
@[fun_prop] theorem t_ga (a C) : Tempered (ga a C) := by
  unfold ga
  --> ⊢ Tempered fun x => rexp (-|a| * ‖x - C‖ ^ 2)
  by_cases h : a = 0
  --> h : a = 0
  · simp [h]; /-> ⊢ Tempered fun x => 1 -/ fun_prop
  --> h : ¬a = 0
  · exact (Trial.gaussian (Proper.id.sub_const C) (abs_pos.2 h)).tempered
theorem guard_mul (a b : ℝ) [Decidable (a = 0)] : (if a = 0 then 0 else a*b) = a*b := by split_ifs with h <;> simp [h]
end HO
end
end

-- Module Gr
def Gr.Facts : Prop :=
  (∀ «p» : ℕ, «p» < (Numerics.«MM») → ((0 : ℝ) < (Numerics.«pa» «p»))) ∧
  (∀ «s» : ℕ, «s» < (14 : ℕ) → (∀ «j» : ℕ, «j» < (Numerics.«nw» «s») → ((0 : ℝ) ≤ (Numerics.«wa» «s» «j»)))) ∧
  True
section
noncomputable section
namespace HO
open Real Finset QM Numerics
theorem Q1 (j h u v) : Qm 0 (j+1) h u v = v * Qm 0 j h u v + h*(j*Qm 0 (j-1) h u v) := by
  rw [Qm]; rcases j with _|j
  · simp [Qm]
  · simp
theorem Q0 (h u v) : Qm 0 0 h u v = 1 := by simp [Qm]
theorem Q2 (i j h u v) : Qm (i+1) j h u v = u * Qm i j h u v + h*(i*Qm (i-1) j h u v + j*Qm i (j-1) h u v) := by
  rw [Qm]; rcases i with _|i <;> rcases j with _|j <;> simp [Q0]
def mo (p P A B : ℝ) (i j : ℕ) (x : ℝ) := (x-A)^i*(x-B)^j*exp (-p*(x-P)^2)
theorem mo_int {p} (hp : 0 < p) (P A B i j) : ∫ x, mo p P A B i j x = √(π/p) * Qm i j (1/p/2) (P-A) (P-B) := by
  have I (i j) : Integrable (mo p P A B i j) := by
    have := integrable_finsetSum (range (i+j+1)) fun t _ => ((HermiteGaussian.trial_D hp t).integrable.comp_sub_left P).const_mul (qm_expansion i j t (1/(2*p)) (P-A) (P-B))
    --> this : Integrable (fun a => ∑ i_1 ∈ range (i + j + 1), qm_expansion i j i_1 (1 / (2 * p)) (P - A) (P - B) * HermiteGaussian.D i_1 p (P - a)) volume
    simp only [Gaussian.expand hp.ne'] at this
    --> this : Integrable (fun a => (P - A - (P - a)) ^ i * (P - B - (P - a)) ^ j * rexp (-p * (P - a) ^ 2)) volume
    exact this.congr (.of_forall fun x => by simp [mo, sub_sq_comm P])
  have R (i j : ℕ) : (∫ x, mo p P A B (i+1) j x) = (P-A) * (∫ x, mo p P A B i j x) + 1/p/2*(i*(∫ x, mo p P A B (i-1) j x) + j*∫ x, mo p P A B i (j-1) x) := by
    have : ∫ x, (i*mo p P A B (i-1) j x + j*mo p P A B i (j-1) x + 2*p*(P-A)*mo p P A B i j x - 2*p*mo p P A B (i+1) j x) = 0 := by
      refine integral_eq_zero_of_hasDerivAt_of_integrable (fun x => ?_) (by fun_prop) (I i j)
      --> x : ℝ  ⊢ HasDerivAt (mo p P A B i j) (… - 2 * p * mo p P A B (i + 1) j x) x
      have d (A : ℝ) := (hasDerivAt_id' x).sub_const A
      --> d : ∀ (A : ℝ), HasDerivAt (fun x => x - A) 1 x
      exact ((((d A).fun_pow i).fun_mul ((d B).fun_pow j)).fun_mul (((d P).fun_pow 2).const_mul (-p)).exp).congr_deriv (by simp [mo]; ring)
    isp_at this
    --> this : (((↑i * ∫ (a : ℝ), mo p P A B (i - 1) j a) + ↑j * ∫ (a : ℝ), mo p P A B i (j - 1) a) + 2 * p * (P - A) * ∫ (a : ℝ), mo p P A B i j a) - 2 * p * ∫ (a : ℝ), mo p P A B (i + 1) j a = 0
    field_simp; /-> ⊢ (∫ (x : ℝ), mo p P A B (i + 1) j x) * p * 2 = … * p * 2 + … -/ linarith
  induction i using Nat.strong_induction_on generalizing j with | _ i ih =>
  --> ih : ∀ m < i, ∀ (j : ℕ), ∫ (x : ℝ), mo p P A B m j x = √(π / p) * Qm m j (1 / p / 2) (P - A) (P - B)
  rcases i with _|i
  --> ih : ∀ m < 0, ∀ (j : ℕ), ∫ (x : ℝ), mo p P A B m j x = √(π / p) * Qm m j (1 / p / 2) (P - A) (P - B)
  --> ⊢ ∫ (x : ℝ), mo p P A B 0 j x = √(π / p) * Qm 0 j (1 / p / 2) (P - A) (P - B)
  · induction j using Nat.strong_induction_on with | _ j jh =>
    --> jh : ∀ m < j, ∫ (x : ℝ), mo p P A B 0 m x = √(π / p) * Qm 0 m (1 / p / 2) (P - A) (P - B)
    rcases j with _|j
    --> jh : ∀ m < 0, ∫ (x : ℝ), mo p P A B 0 m x = √(π / p) * Qm 0 m (1 / p / 2) (P - A) (P - B)
    --> ⊢ ∫ (x : ℝ), mo p P A B 0 0 x = √(π / p) * Qm 0 0 (1 / p / 2) (P - A) (P - B)
    · simp only [mo, Q0, pow_zero, one_mul, mul_one]
      --> ⊢ ∫ (x : ℝ), rexp (-p * (x - P) ^ 2) = √(π / p)
      rw [integral_sub_right_eq_self (fun x => exp (-p*x^2)), integral_gaussian]
    --> jh : ∀ m < j + 1, ∫ (x : ℝ), mo p P A B 0 m x = √(π / p) * Qm 0 m (1 / p / 2) (P - A) (P - B)
    --> ⊢ ∫ (x : ℝ), mo p P A B 0 (j + 1) x = √(π / p) * Qm 0 (j + 1) (1 / p / 2) (P - A) (P - B)
    · have (x : ℝ) : mo p P A B 0 (j+1) x = mo p P A B (0+1) j x + (A-B)*mo p P A B 0 j x := by unfold mo; /-> ⊢ (x - A) ^ 0 * (x - B) ^ (j + 1) * rexp (-p * (x - P) ^ 2) = (x - A) ^ (0 + 1) * (x - B) ^ j * rexp (-p * (x - P) ^ 2) + (A - B) * ((x - A) ^ 0 * (x - B) ^ j * rexp (-p * (x - P) ^ 2)) -/ ring
      simp only [this]; isp
      --> ⊢ (∫ (a : ℝ), mo p P A B (0 + 1) j a) + (A - B) * ∫ (a : ℝ), mo p P A B 0 j a = …
      rw [R, Q1, jh j (by omega), jh (j-1) (by omega)]; simp; /-> ⊢ (P - A) * (√(π / p) * Qm 0 j (p⁻¹ / 2) (P - A) (P - B)) + p⁻¹ / 2 * (↑j * (√(π / p) * Qm 0 (j - 1) (p⁻¹ / 2) (P - A) (P - B))) + (A - B) * (√(π / p) * Qm 0 j (p⁻¹ / 2) (P - A) (P - B)) = √(π / p) * ((P - B) * Qm 0 j (p⁻¹ / 2) (P - A) (P - B) + p⁻¹ / 2 * (↑j * Qm 0 (j - 1) (p⁻¹ / 2) (P - A) (P - B))) -/ ring
  --> ih : ∀ m < i + 1, ∀ (j : ℕ), ∫ (x : ℝ), mo p P A B m j x = √(π / p) * Qm m j (1 / p / 2) (P - A) (P - B)
  --> ⊢ ∫ (x : ℝ), mo p P A B (i + 1) j x = √(π / p) * Qm (i + 1) j (1 / p / 2) (P - A) (P - B)
  · rw [R, Q2, ih i (by omega), ih i (by omega), ih (i-1) (by omega)]; /-> ⊢ (P - A) * (√(π / p) * Qm i j (1 / p / 2) (P - A) (P - B)) + 1 / p / 2 * (↑i * (√(π / p) * Qm (i - 1) j (1 / p / 2) (P - A) (P - B)) + ↑j * (√(π / p) * Qm i (j - 1) (1 / p / 2) (P - A) (P - B))) = √(π / p) * ((P - A) * Qm i j (1 / p / 2) (P - A) (P - B) + 1 / p / 2 * (↑i * Qm (i - 1) j (1 / p / 2) (P - A) (P - B) + ↑j * Qm i (j - 1) (1 / p / 2) (P - A) (P - B))) -/ ring
def Mid (a : ℝ) (A : Space) (b : ℝ) (B : Space) : Space := .toLp 2 fun k => mid a (A k) b (B k)
theorem ga_mul {a b} (ha : 0 ≤ a) (hb : 0 ≤ b) (A B x) : ga a A x * ga b B x = gk a b (‖A-B‖^2) * ga (a+b) (Mid a A b B) x := by
  rw [ga_eq ha, ga_eq hb, ga_eq (add_nonneg ha hb)]
  --> ⊢ rexp (-a * ‖x - A‖ ^ 2) * rexp (-b * ‖x - B‖ ^ 2) = gk a b (‖A - B‖ ^ 2) * rexp (-(a + b) * ‖x - Mid a A b B‖ ^ 2)
  by_cases h : 0 < a+b
  --> h : 0 < a + b
  · simp only [gk, Mid, mid, if_pos h, ← exp_add, nsq, PiLp.sub_apply]; congr 1; field_simp; ring
  --> h : ¬0 < a + b
  · simp [gk, show a = 0 by linarith, show b = 0 by linarith]
theorem ax_eq (i j h r X U V z) : ax i j h r X U V z = z * Qm i j h (U+r*X) (V+r*X) := by
  have A (j h u v) : Qm 0 j h u v = Qm j 0 h v 0 := by
    induction j using Nat.twoStepInduction <;> simp_all [Q1, Q2, Q0]
  have B (j h u v) : Qm j 0 h u 0 = Qm j 0 h u v := by
    induction j using Nat.twoStepInduction <;> simp_all [Q2, Q0]
  have C (i h u) : Qa i h u = Qm i 0 h u 0 := by
    unfold Qa three; /-> ⊢ (if i = 1 then u else if i = 2 then u * u + h else if i = 3 then u * (u * u + 3 * h) else Qm i 0 h u 0) = Qm i 0 h u 0 -/ split_ifs <;> subst_vars <;> simp [Q0, Q2] <;> first | (ring; done) | (left; ring)
  have D (i j h u v) : Qb i j h u v = Qm i j h u v := by
    clear A B C
    unfold Qb three; split_ifs with a a a a a a a a
    on_goal 9 => rfl
    --> a : i = 1 ∧ j = 1  ⊢ u * v + h = Qm i j h u v
    all_goals (rw [a.1, a.2]; norm_num [Q0, Q1, Q2] <;> ring)
  unfold ax; split_ifs with a b b
  --> a : i = 0;  b : j = 0  ⊢ z = z * Qm i j h (U + r * X) (V + r * X)
  · rw [a, b, Q0, mul_one]
  --> a : i = 0;  b : ¬j = 0  ⊢ z * Qa j h (V + r * X) = z * Qm i j h (U + r * X) (V + r * X)
  · rw [a, A, C]
  --> a : ¬i = 0;  b : j = 0  ⊢ z * Qa i h (U + r * X) = z * Qm i j h (U + r * X) (V + r * X)
  · rw [b, C, B]
  --> a : ¬i = 0;  b : ¬j = 0
  --> ⊢ z * Qb i j h (U + r * X) (V + r * X) = z * Qm i j h (U + r * X) (V + r * X)
  · rw [D]
theorem tri (n) (f : ℕ → ℕ → ℝ) (h : ∀ p q, f p q = f q p) : ∑ p ∈ range n, ∑ q ∈ range (p+1), (if q = p then 1 else 2)*f p q = ∑ p ∈ range n, ∑ q ∈ range n, f p q := by
  induction n with
  | zero => simp
  | succ n ih =>
    rw [sum_range_succ, ih]; simp only [sum_range_succ, sum_add_distrib, h _ n]
    rw [seq (f := fun q => (if q = n then 1 else 2)*f n q) (g := fun q => 2*f n q) fun q hq => by rw [if_neg hq.ne], ← mul_sum]; simp; ring
theorem fold (s e : ℕ) (f : ℕ → ℕ → ℝ) (h : s = e → ∀ i j, f i j = f j i) : ∑ i ∈ range (nw s), ∑ j ∈ range (nw e), f i j =
    ∑ i ∈ range (nw s), ∑ j ∈ range (if s = e then i+1 else nw e), (if s = e ∧ j ≠ i then 2 else 1)*f i j := by
  by_cases g : s = e
  --> g : s = e
  · subst g; rw [← tri _ f (h rfl)]; /-> h : s = s → ∀ (i j : ℕ), f i j = f j i  ⊢ ∑ p ∈ range (nw s), ∑ q ∈ range (p + 1), (if q = p then 1 else 2) * f p q = ∑ i ∈ range (nw s), ∑ j ∈ range (if s = s then i + 1 else nw s), (if s = s ∧ j ≠ i then 2 else 1) * f i j -/ simp
  --> g : ¬s = e
  · simp [g]
def Cn (n c : ℕ) := Ce (tn n) c
def po (A : Space) (p u : ℕ) (x : Space) := ∏ k : Fin 3, (x k - A k)^tl p u k
theorem ker_eq {a g} (ha : 0 < a) (hg : 0 ≤ g) (P C A B p u q v) :
    ∫ x, po A p u x * po B q v x * (ga a P x * ga g C x) = √π^3 * Numerics.ker a g (C 0-P 0) (C 1-P 1) (C 2-P 2) (P 0-A 0) (P 1-A 1) (P 2-A 2) (P 0-B 0) (P 1-B 1) (P 2-B 2) p u q v := by
  have h : 0 < a+g := by positivity
  have e (x) : po A p u x * po B q v x * (ga a P x * ga g C x) = gk a g (‖P-C‖^2) * ∏ k : Fin 3, mo (a+g) (mid a (P k) g (C k)) (A k) (B k) (tl p u k) (tl q v k) (x k) := by
    rw [ga_mul ha.le hg, ga_eq h.le, HermiteGaussian.exp_norm_sq]
    --> ⊢ po A p u x * po B q v x * (gk a g (‖P - C‖ ^ 2) * ∏ k, rexp (-(a + g) * (x - Mid a P g C).ofLp k ^ 2)) = …
    simp only [po, mo, prod_mul_distrib, Mid, PiLp.sub_apply]; /-> ⊢ ((∏ x_1, (x.ofLp x_1 - A.ofLp x_1) ^ tl p u ↑x_1) * ∏ x_1, (x.ofLp x_1 - B.ofLp x_1) ^ tl q v ↑x_1) * (gk a g (‖P - C‖ ^ 2) * ∏ k, rexp (-(a + g) * (x.ofLp k - mid a (P.ofLp k) g (C.ofLp k)) ^ 2)) = gk a g (‖P - C‖ ^ 2) * (((∏ x_1, (x.ofLp x_1 - A.ofLp x_1) ^ tl p u ↑x_1) * ∏ x_1, (x.ofLp x_1 - B.ofLp x_1) ^ tl q v ↑x_1) * ∏ x_1, rexp (-(a + g) * (x.ofLp x_1 - mid a (P.ofLp x_1) g (C.ofLp x_1)) ^ 2)) -/ ring
  have m (P C A : ℝ) : mid a P g C - A = P-A+g*(1/(a+g))*(C-P) := by rw [mid, if_pos h]; field_simp; /-> ⊢ a * P + g * C - (a + g) * A = (a + g) * (P - A) + g * (C - P) -/ ring
  simp only [e, integral_const_mul]; rw [HermiteGaussian.integral_prod_coord]
  --> ⊢ gk a g (‖P - C‖ ^ 2) * ∏ k, ∫ (x : ℝ), mo (a + g) (mid a (P.ofLp k) g (C.ofLp k)) (A.ofLp k) (B.ofLp k) (tl p u ↑k) (tl q v ↑k) x = …
  simp only [mo_int h, m, Numerics.ker, Numerics.half, mul_one_div (1/(a+g)) 2, ax_eq, Fin.prod_univ_three, gk, if_pos h, Fin.val_zero, Fin.val_one, Fin.val_two]
  rw [show -(a*g/(a+g))*‖P-C‖^2 = -(a*(g*(1/(a+g))))*((C 0-P 0)*(C 0-P 0)+(C 1-P 1)*(C 1-P 1)+(C 2-P 2)*(C 2-P 2)) by simp only [nsq, PiLp.sub_apply]; /-> ⊢ -(a * g / (a + g)) * ((P.ofLp 0 - C.ofLp 0) ^ 2 + (P.ofLp 1 - C.ofLp 1) ^ 2 + (P.ofLp 2 - C.ofLp 2) ^ 2) = … -/ ring,
    div_eq_mul_one_div π, sqrt_mul pi_pos.le, show 1/(a+g)*√(1/(a+g)) = √(1/(a+g))^3 by rw [pow_succ, sq_sqrt (by positivity)]]
  ring
def W (n s : ℕ) (x : Space) := ∑ j ∈ range (nw s), wc s j * ga (wa s j) (Cn n (wn s)) x
@[fun_prop] theorem t_W (n s) : Tempered (W n s) := by unfold W; /-> ⊢ Tempered fun x => ∑ j ∈ range (nw s), wc s j * ga (wa s j) (Cn n (wn s)) x -/ fun_prop
@[simp] theorem W4 (n x) : W n 4 x = 1 := by simp [W, nw, wc, wa, ga]
@[simp] theorem W5 (n x) : W n 5 x = 1 := by simp [W, nw, wc, wa, ga]
def pe (p : ℕ) := if 0 < pa p then pa p else 1
theorem pe_pos (p) : 0 < pe p := by unfold pe; /-> ⊢ 0 < if 0 < pa p then pa p else 1 -/ split_ifs <;> simp [*]
def tg (n p u : ℕ) := gto (pe p) (Cn n (pc p)) fun k => tl p u k
@[fun_prop] theorem t_tg (n p u) : Trial (tg n p u) := trial_gto (pe_pos p)
def Xi (n s p : ℕ) := lin (ntm s) (tc s p) (tg n p)
@[fun_prop] theorem t_Xi (n s p) : Trial (Xi n s p) := t_lin (t_tg n p)
def Ed (n s p : ℕ) (x : Space) := W n s x * Xi n s p x
@[fun_prop] theorem t_Ed (n s p) : Trial (Ed n s p) := (t_Xi n s p).tempered_mul (t_W n s)
theorem Xi_ne {s} (h : s ≠ 5) (n p) : Xi n s p = Xi n 4 p := by ext x; /-> x : Space  ⊢ Xi n s p x = Xi n 4 p x -/ simp [Xi, lin, ntm, tc, h]
theorem Xi4 (h : Gr.Facts) (n) {p} (hp : p < MM) : Xi n 4 p = gto (pa p) (Cn n (pc p)) fun k => pl p k := by
  ext x; /-> x : Space  ⊢ Xi n 4 p x = gto (pa p) (Cn n (pc p)) (fun k => pl p ↑k) x -/ simp [Xi, lin, ntm, tc, tg, tl, pe, h.1 p hp]
theorem Xi5 (h : Gr.Facts) (n) {p} (hp : p < MM) : Xi n 5 p = lap (Xi n 4 p) := by
  rw [Xi4 h n hp, lap_gto]; ext x
  --> x : Space
  --> ⊢ Xi n 5 p x = ∑ k, (↑(pl p ↑k) * (↑(pl p ↑k) - 1) * gto (pa p) (Cn n (pc p)) (Function.update (fun k => pl p ↑k) k (pl p ↑k - 2)) x - 2 * pa p * (2 * ↑(pl p ↑k) + 1) * gto (pa p) (Cn n (pc p)) (fun k => pl p ↑k) x + 4 * pa p ^ 2 * gto (pa p) (Cn n (pc p)) (Function.update (fun k => pl p ↑k) k (pl p ↑k + 2)) x)
  simp [Xi, lin, ntm, tc, tg, tl, pe, h.1 p hp, sum_range_succ, Fin.sum_univ_three, gto, Fin.prod_univ_three]; ring
theorem Gc_eq (h : Gr.Facts) (n) {s e p q} (hs : s < 14) (he : e < 14) (hp : p < MM) (hq : q < MM) :
    Gc n s e p q = ip (Ed n s p) (Ed n e q) := by
  have a := h.1 p hp
  --> a : 0 < pa p
  have b := h.1 q hq
  --> b : 0 < pa q
  have E (x) : Ed n s p x * Ed n e q x = ∑ u ∈ range (ntm s), ∑ v ∈ range (ntm e), ∑ i ∈ range (nw s), ∑ j ∈ range (nw e),
      (tc s p u * tc e q v * wc s i * wc e j) * (tg n p u x * tg n q v x * (ga (wa s i) (Cn n (wn s)) x * ga (wa e j) (Cn n (wn e)) x)) := by
    rw [Ed, Ed, mul_mul_mul_comm, mul_comm, Xi, Xi, lin, lin, W, W, sum_mul_sum, sum_mul_sum]
    --> ⊢ (∑ i ∈ range (ntm s), ∑ j ∈ range (ntm e), tc s p i * tg n p i x * (tc e q j * tg n q j x)) * ∑ i ∈ range (nw s), ∑ j ∈ range (nw e), wc s i * ga (wa s i) (Cn n (wn s)) x * (wc e j * ga (wa e j) (Cn n (wn e)) x) = …
    simp only [sum_mul]; simp only [mul_sum]
    --> ⊢ ∑ x_1 ∈ range (ntm s), ∑ x_2 ∈ range (ntm e), ∑ x_3 ∈ range (nw s), ∑ i ∈ range (nw e), tc s p x_1 * tg n p x_1 x * (tc e q x_2 * tg n q x_2 x) * (wc s x_3 * ga (wa s x_3) (Cn n (wn s)) x * (wc e i * ga (wa e i) (Cn n (wn e)) x)) = …
    exact seq fun _ _ => seq fun _ _ => seq fun _ _ => seq fun _ _ => by ring
  simp only [ip, E, Gc, guard_mul]; isp; simp only [mul_sum]
  refine seq fun u _ => seq fun v _ => ?_
  --> u : ℕ;  x✝¹ : u < ntm s;  v : ℕ;  x✝ : v < ntm e  ⊢ (long)
  rw [fold s e _ (by rintro rfl i j; simp only [mul_comm (ga (wa s i) _ _)]; ring)]
  refine seq fun i hi => seq fun j hj => ?_
  --> i : ℕ;  hi : i < nw s;  j : ℕ;  hj : j < if s = e then i + 1 else nw e  ⊢ (long)
  replace hj : j < nw e := by split_ifs at hj with g; subst g; omega; /-> g : ¬s = e;  hj : j < nw e -/ exact hj
  have c := h.2.1 s hs i hi
  --> c : 0 ≤ wa s i  ⊢ (long)
  have d := h.2.1 e he j hj
  --> d : 0 ≤ wa e j  ⊢ (long)
  have T (x) : tg n p u x * tg n q v x = po (Cn n (pc p)) p u x * po (Cn n (pc q)) q v x * (ga (pa p) (Cn n (pc p)) x * ga (pa q) (Cn n (pc q)) x) := by
    simp only [tg, gto, po, pe, if_pos a, if_pos b, ga_eq a.le, ga_eq b.le]; /-> ⊢ (∏ x_1, (x.ofLp x_1 - (Cn n (pc p)).ofLp x_1) ^ tl p u ↑x_1) * rexp (-pa p * ‖x - Cn n (pc p)‖ ^ 2) * ((∏ x_1, (x.ofLp x_1 - (Cn n (pc q)).ofLp x_1) ^ tl q v ↑x_1) * rexp (-pa q * ‖x - Cn n (pc q)‖ ^ 2)) = ((∏ x_1, (x.ofLp x_1 - (Cn n (pc p)).ofLp x_1) ^ tl p u ↑x_1) * ∏ x_1, (x.ofLp x_1 - (Cn n (pc q)).ofLp x_1) ^ tl q v ↑x_1) * (rexp (-pa p * ‖x - Cn n (pc p)‖ ^ 2) * rexp (-pa q * ‖x - Cn n (pc q)‖ ^ 2)) -/ ring
  have r (A B C D E : ℝ) : A*(B*C)*(D*E) = B*D*(A*(C*E)) := by ring
  simp only [T, ga_mul a.le b.le, ga_mul c d, r, integral_const_mul, ker_eq (add_pos a b) (add_nonneg c d)]
  simp [pw, hi, hj, Mid, Cn, Ce_ap, cn, dn, d2_eq]; split_ifs <;> ring
theorem G3_eq (h : Gr.Facts) (n) {s e p q} (hs : s < 6) (he : e < 6) (hp : p < MM) (hq : q < MM) :
    G3 n s e p q = ip (Ed n s p) (Ed n e q) := by
  wlog g : s ≤ e generalizing s e p q
  --> this : ∀ {s e p q : ℕ}, s < 6 → e < 6 → p < MM → q < MM → s ≤ e → G3 n s e p q = ip (Ed n s p) (Ed n e q)
  --> g : ¬s ≤ e
  · rw [ip_comm, ← this he hs hq hp (by omega), G3, G3, if_pos (by omega), if_neg (by omega)]
  --> g : s ≤ e
  have S {s p} (a : s < 6) (b : s ≠ 3) (c : pc p ≠ 3) : Ed 0 s p = Ed n s p := by
    have : wn s ≠ 3 := by unfold wn; /-> ⊢ (if s < 4 then s else (s - 6) % 4) ≠ 3 -/ split_ifs <;> omega
    ext x; /-> x : Space  ⊢ Ed 0 s p x = Ed n s p x -/ simp only [Ed, W, Xi, lin, tg, Cn, Ce_still (tn 0) (tn n) c, Ce_still (tn 0) (tn n) this]
  have T (n) (a : e < 5) : ip (Ed n s q) (Ed n e p) = ip (Ed n s p) (Ed n e q) := by
    simp only [ip, Ed, Xi_ne (s := s) (by omega), Xi_ne a.ne]; congr 1; ext x; /-> x : Space  ⊢ W n s x * Xi n 4 q x * (W n e x * Xi n 4 p x) = W n s x * Xi n 4 p x * (W n e x * Xi n 4 q x) -/ ring
  rw [G3, if_neg (by omega), G2]
  --> ⊢ G1 (if s ≠ 3 ∧ e ≠ 3 ∧ pc p ≠ 3 ∧ pc q ≠ 3 then 0 else n) (if e < 5 ∧ q < p then q else p) s e (if e < 5 ∧ q < p then p else q) = ip (Ed n s p) (Ed n e q)
  split_ifs with a b b <;> rw [G1, if_neg (by omega), Gc_eq h _ (by omega) (by omega) ‹_› ‹_›]
  --> a : s ≠ 3 ∧ e ≠ 3 ∧ pc p ≠ 3 ∧ pc q ≠ 3;  b : e < 5 ∧ q < p
  --> ⊢ ip (Ed 0 s q) (Ed 0 e p) = ip (Ed n s p) (Ed n e q)
  · rw [T _ b.1, S hs a.1 a.2.2.1, S he a.2.1 a.2.2.2]
  --> a : s ≠ 3 ∧ e ≠ 3 ∧ pc p ≠ 3 ∧ pc q ≠ 3;  b : ¬(e < 5 ∧ q < p)
  --> ⊢ ip (Ed 0 s p) (Ed 0 e q) = ip (Ed n s p) (Ed n e q)
  · rw [S hs a.1 a.2.2.1, S he a.2.1 a.2.2.2]
  --> a : ¬(s ≠ 3 ∧ e ≠ 3 ∧ pc p ≠ 3 ∧ pc q ≠ 3);  b : e < 5 ∧ q < p
  --> ⊢ ip (Ed n s q) (Ed n e p) = ip (Ed n s p) (Ed n e q)
  · exact T _ b.1
end HO
end
end

-- Module Ri
def Ri.Facts : Prop :=
  (∀ «c» : ℕ, «c» < (4 : ℕ) → (((0 : ℝ) < (Numerics.«th» «c»)) ∧ (((0 : ℝ) ≤ (Numerics.«vlo» «c» (24000 : ℕ))) ∧ (((Numerics.«nfl» «c» (4 : ℕ)) = (0 : ℕ)) ∧ (((∑ «l» ∈ Finset.range (4 : ℕ), ((((2 : ℕ) * «l») + (1 : ℕ)) * (Numerics.«nfl» «c» «l»))) ≤ (Numerics.«nl» «c»)) ∧ (∀ «j» : ℕ, «j» < (Numerics.«nw» «c») → ((0 : ℝ) < (Numerics.«wa» «c» «j»)))))))) ∧
  (∀ «c» : ℕ, «c» < (4 : ℕ) → (∀ «l» : ℕ, «l» < (5 : ℕ) → (((0 : ℝ) ≤ (Numerics.«ya» «c» «l» (24000 : ℕ))) ∧ (∀ «i» : ℕ, «i» < (24000 : ℕ) → (((Numerics.«msh» (24000 : ℕ) «i») < (Numerics.«msh» (24000 : ℕ) («i» + (1 : ℕ)))) ∧ ((Numerics.«ric» (Numerics.«ya» «c» «l» «i») (Numerics.«yb» «c» «l» «i») (Numerics.«msh» (24000 : ℕ) «i») (Numerics.«msh» (24000 : ℕ) («i» + (1 : ℕ))) (Numerics.«vlo» «c» «i»)) ≤ (((Nat.cast «l» : ℝ)) * (((Nat.cast «l» : ℝ)) + (1 : ℝ))))))))) ∧
  True
section
noncomputable section
namespace HO
open Real Finset QM Numerics
def rad (v : ℝ → ℝ) (l : ℕ) (R : ℝ → ℝ) (r : ℝ) := (r^2*deriv R r^2 + l*(l+1)*R r^2)/2 + r^2*v r*R r^2
theorem rad_int {v R} (l) (hv : Continuous v) (hR : Test R) : Integrable (rad v l R) := by
  have a := hR.smooth.continuous
  --> a : Continuous R
  have b := hR.smooth.continuous_deriv (by simp)
  --> b : Continuous (deriv R)
  refine Continuous.integrable_of_hasCompactSupport (by unfold rad; fun_prop) ?_
  --> ⊢ HasCompactSupport (rad v l R)
  refine HasCompactSupport.intro (IsCompact.union hR.compact hR.compact.deriv) fun x hx => ?_
  --> x : ℝ;  hx : x ∉ tsupport R ∪ tsupport (deriv R)  ⊢ rad v l R x = 0
  simp only [Set.mem_union, not_or] at hx
  --> hx : x ∉ tsupport R ∧ x ∉ tsupport (deriv R)
  simp [rad, image_eq_zero_of_notMem_tsupport hx.1, image_eq_zero_of_notMem_tsupport hx.2]
theorem cell {v R} {l : ℕ} (hv : Continuous v) (hR : Test R) {y z r s V} (h0 : 0 ≤ r) (h1 : r < s)
    (h : ric y z r s V ≤ l*(l+1)) (hV : ∀ x, r ≤ x → x ≤ s → V ≤ v x) :
    s*z*R s^2/2 - r*y*R r^2/2 ≤ ∫ x in r..s, rad v l R x := by
  obtain ⟨k, rfl⟩ : ∃ k, z = y+k*(s-r) := ⟨(z-y)/(s-r), by rw [div_mul_cancel₀ _ (by linarith)]; /-> ⊢ z = y + (z - y) -/ ring⟩
  --> ⊢ s * (y + k * (s - r)) * R s ^ 2 / 2 - r * y * R r ^ 2 / 2 ≤ ∫ (x : ℝ) in r..s, rad v l R x
  rw [ric, add_sub_cancel_left, mul_div_cancel_right₀ _ (by linarith)] at h
  --> h : max (y + y ^ 2) (y + k * (s - r) + (y + k * (s - r)) ^ 2) + max (r * k) (s * k) - 2 * min (r ^ 2 * V) (s ^ 2 * V) ≤ ↑l * (↑l + 1)
  have D (x) := (((hasDerivAt_id' x).fun_mul ((((hasDerivAt_id' x).sub_const r).const_mul k).const_add y)).fun_mul ((hR.smooth.differentiable (by simp) x).hasDerivAt.fun_pow 2)).div_const 2
  --> D : ∀ (x : ℝ), HasDerivAt (fun x => x * (y + k * (x - r)) * R x ^ 2 / 2) (((1 * (y + k * (x - r)) + x * (k * 1)) * R x ^ 2 + x * (y + k * (x - r)) * (↑2 * R x ^ (2 - 1) * deriv R x)) / 2) x
  have := intervalIntegral.sub_le_integral_of_hasDeriv_right_of_le h1.le (fun x _ => (D x).continuousAt.continuousWithinAt) (fun x _ => (D x).hasDerivWithinAt) (rad_int l hv hR).integrableOn (by
    --> ⊢ ∀ x ∈ Set.Ioo r s, ((1 * (y + k * (x - r)) + x * (k * 1)) * R x ^ 2 + x * (y + k * (x - r)) * (↑2 * R x ^ (2 - 1) * deriv R x)) / 2 ≤ rad v l R x
    rintro x ⟨a, b⟩
    --> x : ℝ;  a : r < x;  b : x < s
    have A : x*k ≤ max (r*k) (s*k) := by rw [le_max_iff]; rcases le_total k 0 with g|g; left; nlinarith; right; /-> g : 0 ≤ k  ⊢ x * k ≤ s * k -/ nlinarith
    have B : min (r^2*V) (s^2*V) ≤ x^2*V := by
      have : r^2 ≤ x^2 := by nlinarith
      have : x^2 ≤ s^2 := by nlinarith
      rw [min_le_iff]; rcases le_total V 0 with g|g; right; nlinarith; left; /-> g : 0 ≤ V  ⊢ r ^ 2 * V ≤ x ^ 2 * V -/ nlinarith
    have C : y+k*(x-r)+(y+k*(x-r))^2 ≤ max (y+y^2) (y+k*(s-r)+(y+k*(s-r))^2) := by
      by_contra! g; rw [max_lt_iff] at g
      --> g : y + y ^ 2 < y + k * (x - r) + (y + k * (x - r)) ^ 2 ∧ y + k * (s - r) + (y + k * (s - r)) ^ 2 < y + k * (x - r) + (y + k * (x - r)) ^ 2
      --> ⊢ False
      have a := sub_pos.2 a; have b := sub_pos.2 b
      --> a : 0 < x - r;  b : 0 < s - x
      have : 0 ≤ k^2*(x-r)*(s-x)*((x-r)+(s-x)) := by positivity
      linarith [mul_lt_mul_of_pos_left g.1 b, mul_lt_mul_of_pos_left g.2 a]
    have E := mul_le_mul_of_nonneg_left (hV x a.le b.le) (sq_nonneg x)
    --> E : x ^ 2 * V ≤ x ^ 2 * v x
    have F : y+k*(x-r)+(y+k*(x-r))^2+x*k ≤ l*(l+1)+2*x^2*v x := by linarith
    norm_num [rad]
    --> ⊢ ((y + k * (x - r) + x * k) * R x ^ 2 + x * (y + k * (x - r)) * (2 * R x * deriv R x)) / 2 ≤ (x ^ 2 * deriv R x ^ 2 + ↑l * (↑l + 1) * R x ^ 2) / 2 + x ^ 2 * v x * R x ^ 2
    linarith [mul_le_mul_of_nonneg_left F (sq_nonneg (R x)), sq_nonneg (x*deriv R x-(y+k*(x-r))*R x)])
  --> this : s * (y + k * (s - r)) * R s ^ 2 / 2 - r * (y + k * (r - r)) * R r ^ 2 / 2 ≤ ∫ (y : ℝ) in r..s, rad v l R y
  simpa using this
def vr (c : ℕ) (r : ℝ) := (dl c + ∑ j ∈ range (nw c), wc c j * exp (-wa c j*r^2)) / th c
@[fun_prop] theorem c_vr (c) : Continuous (vr c) := by unfold vr; /-> ⊢ Continuous fun r => (dl c + ∑ j ∈ range (nw c), wc c j * rexp (-wa c j * r ^ 2)) / th c -/ fun_prop
def fl (N c l : ℕ) := (range N).filter fun i => yb c l i < ya c l (i+1)
theorem fl_card (c l) : (fl 24000 c l).card = nfl c l := by unfold fl nfl; /-> ⊢ #({i ∈ range 24000 | yb c l i < ya c l (i + 1)}) = ∑ i ∈ range 24000, if yb c l i < ya c l (i + 1) then 1 else 0 -/ exact card_filter _ _
theorem rad_pos (h : Ri.Facts) {c l R} (hc : c < 4) (hl : l < 5) (hR : Test R) (z : ∀ i ∈ fl 24000 c l, R (msh 24000 (i+1)) = 0) :
    0 ≤ radialEnergy (fun _ => 1) (vr c) l R := by
  obtain ⟨t, v0, _, _, a⟩ := h.1 c hc
  --> t : 0 < th c;  v0 : 0 ≤ vlo c 24000;  left✝¹ : nfl c 4 = 0
  --> left✝ : ∑ l ∈ range 4, (2 * l + 1) * nfl c l ≤ nl c;  a : ∀ j < nw c, 0 < wa c j
  obtain ⟨y0, C⟩ := h.2.1 c hc l hl
  --> y0 : 0 ≤ ya c l 24000
  --> C : ∀ i < 24000, msh 24000 i < msh 24000 (i + 1) ∧ ric (ya c l i) (yb c l i) (msh 24000 i) (msh 24000 (i + 1)) (vlo c i) ≤ ↑l * (↑l + 1)
  have V {i x} (I : In (msh 24000 i) (msh 24000 (i+1)) x) : vlo c i ≤ vr c x := by
    have := sle fun j hj => I.up (a j hj) (-wc c j)
    --> this : ∑ i ∈ range (nw c), -wc c i * rexp (-wa c i * x ^ 2) ≤ ∑ i_1 ∈ range (nw c), gup (-wc c i_1) (wa c i_1) (msh 24000 i) (msh 24000 (i + 1))
    unfold vlo vr; gcongr ?_ / _
    --> ⊢ dl c - ∑ j ∈ range (nw c), gup (-wc c j) (wa c j) (msh 24000 i) (msh 24000 (i + 1)) ≤ dl c + ∑ j ∈ range (nw c), wc c j * rexp (-wa c j * x ^ 2)
    simp only [neg_mul, sum_neg_distrib] at this ⊢; /-> this : -∑ x_1 ∈ range (nw c), wc c x_1 * rexp (-(wa c x_1 * x ^ 2)) ≤ …  ⊢ … ≤ dl c + ∑ x_1 ∈ range (nw c), wc c x_1 * rexp (-(wa c x_1 * x ^ 2)) -/ linarith
  generalize 24000 = N at *
  --> N : ℕ;  z : ∀ i ∈ fl N c l, R (msh N (i + 1)) = 0;  v0 : 0 ≤ vlo c N;  y0 : 0 ≤ ya c l N
  --> C : ∀ i < N, msh N i < msh N (i + 1) ∧ ric (ya c l i) (yb c l i) (msh N i) (msh N (i + 1)) (vlo c i) ≤ ↑l * (↑l + 1)
  --> V : ∀ {i : ℕ} {x : ℝ}, In (msh N i) (msh N (i + 1)) x → vlo c i ≤ vr c x
  have I := rad_int l (c_vr c) hR
  --> I : Integrable (rad (vr c) l R) volume
  have A : ∀ i ≤ N, msh N i*ya c l i*R (msh N i)^2/2 ≤ ∫ x in 0..msh N i, rad (vr c) l R x := by
    intro i; induction i with
    --> ⊢ 0 ≤ N → msh N 0 * ya c l 0 * R (msh N 0) ^ 2 / 2 ≤ ∫ (x : ℝ) in 0..msh N 0, rad (vr c) l R x
    | zero => simp [msh]
    | succ i ih =>
      --> i : ℕ
      --> ih : i ≤ N → msh N i * ya c l i * R (msh N i) ^ 2 / 2 ≤ ∫ (x : ℝ) in 0..msh N i, rad (vr c) l R x
      --> ⊢ i + 1 ≤ N → msh N (i + 1) * ya c l (i + 1) * R (msh N (i + 1)) ^ 2 / 2 ≤ ∫ (x : ℝ) in 0..msh N (i + 1), rad (vr c) l R x
      intro hi
      --> hi : i + 1 ≤ N
      have := cell (c_vr c) hR (msh_nn _ _) (C i hi).1 (C i hi).2 fun x a b => V ⟨msh_nn _ _, a, fun _ => b⟩
      --> this : msh N (i + 1) * yb c l i * R (msh N (i + 1)) ^ 2 / 2 - msh N i * ya c l i * R (msh N i) ^ 2 / 2 ≤ ∫ (x : ℝ) in msh N i..msh N (i + 1), rad (vr c) l R x
      rw [← intervalIntegral.integral_add_adjacent_intervals (b := msh N i) I.intervalIntegrable I.intervalIntegrable]
      --> ⊢ … ≤ (∫ (x : ℝ) in 0..msh N i, rad (vr c) l R x) + ∫ (x : ℝ) in msh N i..msh N (i + 1), rad (vr c) l R x
      have : msh N (i+1)*ya c l (i+1)*R (msh N (i+1))^2 ≤ msh N (i+1)*yb c l i*R (msh N (i+1))^2 := by
        rcases lt_or_ge (yb c l i) (ya c l (i+1)) with g|g
        --> g : yb c l i < ya c l (i + 1)
        · simp [z i (mem_filter.2 ⟨mem_range.2 hi, g⟩)]
        --> g : ya c l (i + 1) ≤ yb c l i
        · have := msh_nn N (i+1); /-> this : 0 ≤ msh N (i + 1) -/ gcongr
      linarith [ih (by omega)]
  simp only [radialEnergy, one_mul]
  --> ⊢ 0 ≤ ∫ (r : ℝ) in Set.Ioi 0, (r ^ 2 * deriv R r ^ 2 + ↑l * (↑l + 1) * R r ^ 2) / 2 + r ^ 2 * vr c r * R r ^ 2
  change 0 ≤ ∫ x in _, rad (vr c) l R x
  --> ⊢ 0 ≤ ∫ (x : ℝ) in Set.Ioi 0, rad (vr c) l R x
  rw [← intervalIntegral.integral_interval_add_Ioi (b := msh N N) I.integrableOn I.integrableOn]
  --> ⊢ 0 ≤ (∫ (x : ℝ) in 0..msh N N, rad (vr c) l R x) + ∫ (x : ℝ) in Set.Ioi (msh N N), rad (vr c) l R x ∂volume
  have := msh_nn N N
  --> this : 0 ≤ msh N N
  refine add_nonneg (le_trans (by positivity) (A N le_rfl)) (setIntegral_nonneg measurableSet_Ioi fun x hx => ?_)
  --> x : ℝ;  hx : x ∈ Set.Ioi (msh N N)  ⊢ 0 ≤ rad (vr c) l R x
  have := v0.trans (V (msh_in N (le_of_lt hx)))
  --> this : 0 ≤ vr c x
  unfold rad; generalize vr c x = v at this ⊢; clear * - this; /-> v : ℝ;  this : 0 ≤ v  ⊢ 0 ≤ (x ^ 2 * deriv R x ^ 2 + ↑l * (↑l + 1) * R x ^ 2) / 2 + x ^ 2 * v * R x ^ 2 -/ positivity
theorem few (h : Ri.Facts) (n) {c} (hc : c < 4) : FewBelow Trial (form₁ fun x => (dl c+W n c x)/th c) 0 (nl c) := by
  obtain ⟨_, _, f4, cnt, a⟩ := h.1 c hc
  --> left✝¹ : 0 < th c;  left✝ : 0 ≤ vlo c 24000;  f4 : nfl c 4 = 0
  --> cnt : ∑ l ∈ range 4, (2 * l + 1) * nfl c l ≤ nl c;  a : ∀ j < nw c, 0 < wa c j
  have P := fun l R => @rad_pos h c l R hc
  --> P : ∀ (l : ℕ) (R : ℝ → ℝ), l < 5 → Test R → (∀ i ∈ fl 24000 c l, R (msh 24000 (i + 1)) = 0) → 0 ≤ radialEnergy (fun x => 1) (vr c) l R
  rw [← fl_card] at f4
  --> f4 : #(fl 24000 c 4) = 0
  rw [sum_congr rfl fun l _ => by rw [← fl_card c l]] at cnt
  --> cnt : ∑ l ∈ range 4, (2 * l + 1) * #(fl 24000 c l) ≤ nl c
  generalize 24000 = N at *
  --> N : ℕ;  left✝ : 0 ≤ vlo c N;  f4 : #(fl N c 4) = 0
  --> cnt : ∑ l ∈ range 4, (2 * l + 1) * #(fl N c l) ≤ nl c
  --> P : ∀ (l : ℕ) (R : ℝ → ℝ), l < 5 → Test R → (∀ i ∈ fl N c l, R (msh N (i + 1)) = 0) → …
  have w : Weight fun x => (dl c+W n c x)/th c := by fun_prop
  refine fewBelow_trial w (IndexLE.of_conditions (isL2Form_form₁ w).test.toIsSubspace ((range 4).sigma fun l => Icc (-l : ℤ) l ×ˢ fl N c l) (fun a f => partialWave (Cn n c) a.1 a.2.1 f (msh N (a.2.2+1))) ?_ ?_ ?_)
  --> ⊢ ∀ a ∈ (range 4).sigma fun l => Icc (-↑l) ↑l ×ˢ fl N c l, LinearOn Test fun f => partialWave (Cn n c) a.fst a.snd.1 f (msh N (a.snd.2 + 1))
  · intro a _ t f g hf hg
    --> a : (_ : ℕ) × ℤ × ℕ;  a✝ : a ∈ (range 4).sigma fun l => Icc (-↑l) ↑l ×ˢ fl N c l;  t : ℝ
    --> f g : Space → ℝ;  hf : Test f;  hg : Test g
    --> ⊢ (fun f => …) (t • f + g) = t * (fun f => partialWave (Cn n c) a.fst a.snd.1 f (msh N (a.snd.2 + 1))) f + (fun f => partialWave (Cn n c) a.fst a.snd.1 f (msh N (a.snd.2 + 1))) g
    have := hf.smooth.continuous
    --> this : Continuous f
    have := hg.smooth.continuous
    --> this : Continuous g
    have : Continuous (solidHarmonic a.1 a.2.1) := ContDiff.continuous (𝕜 := ℝ) (n := (⊤ : ℕ∞)) (by fun_prop)
    simp only [partialWave, Pi.add_apply, Pi.smul_apply, smul_eq_mul, mul_add, mul_left_comm _ t]
    --> ⊢ ∫ (ω : Space), t * (solidHarmonic a.fst a.snd.1 ω * f (Cn n c + msh N (a.snd.2 + 1) • ω)) + solidHarmonic a.fst a.snd.1 ω * g (Cn n c + msh N (a.snd.2 + 1) • ω) ∂solidAngle = t * ∫ (ω : Space), solidHarmonic a.fst a.snd.1 ω * f (Cn n c + msh N (a.snd.2 + 1) • ω) ∂solidAngle + ∫ (ω : Space), solidHarmonic a.fst a.snd.1 ω * g (Cn n c + msh N (a.snd.2 + 1) • ω) ∂solidAngle
    rw [integral_add, integral_const_mul] <;> exact integrable_solidAngle (by fun_prop)
  --> ⊢ #((range 4).sigma fun l => Icc (-↑l) ↑l ×ˢ fl N c l) ≤ nl c
  · rw [card_sigma]; refine le_trans (sum_le_sum fun l _ => ?_) cnt
    --> l : ℕ;  x✝ : l ∈ range 4  ⊢ #(Icc (-↑l) ↑l ×ˢ fl N c l) ≤ (2 * l + 1) * #(fl N c l)
    rw [card_product, Int.card_Icc]; gcongr; /-> ⊢ (↑l + 1 - -↑l).toNat ≤ 2 * l + 1 -/ omega
  --> ⊢ ∀ (f : Space → ℝ), Test f → (∀ a ∈ (range 4).sigma fun l => Icc (-↑l) ↑l ×ˢ fl N c l, partialWave (Cn n c) a.fst a.snd.1 f (msh N (a.snd.2 + 1)) = 0) → 0 ≤ form₁ (fun x => (dl c + W n c x) / th c) f f - 0 * ∫ (x : Space), f x ^ 2
  intro f hf z
  --> f : Space → ℝ;  hf : Test f
  --> z : ∀ a ∈ (range 4).sigma fun l => Icc (-↑l) ↑l ×ˢ fl N c l, partialWave (Cn n c) a.fst a.snd.1 f (msh N (a.snd.2 + 1)) = 0
  have := sum_radialEnergy_le (w := fun _ => 1) (v := vr c) (Cn n c) 4 hf (by simp) continuous_const.locallyIntegrable (Continuous.locallyIntegrable (by fun_prop)) measurable_const (c_vr c).measurable fun R hR => P 4 R (by omega) hR (by simp [card_eq_zero.1 f4])
  --> this : ∑ l ∈ range 4, ∑ m ∈ Icc (-↑l) ↑l, radialEnergy (fun x => 1) (vr c) l (partialWave (Cn n c) l m f) ≤ ∫ (x : Space), 1 * (gradSq f x / 2) + vr c ‖x - Cn n c‖ * f x ^ 2
  refine le_trans (sum_nonneg fun l hl => sum_nonneg fun m hm => P l _ (by have := mem_range.1 hl; omega) (test_partialWave hf _ _ _) fun i hi => z ⟨l, m, i⟩ (mem_sigma.2 ⟨hl, mem_product.2 ⟨hm, hi⟩⟩)) (this.trans_eq ?_)
  --> ⊢ ∫ (x : Space), 1 * (gradSq f x / 2) + vr c ‖x - Cn n c‖ * f x ^ 2 = …
  have e (x) : vr c ‖x-Cn n c‖ = (dl c+W n c x)/th c := by
    unfold vr W; congr 2; /-> ⊢ ∑ j ∈ range (nw c), wc c j * rexp (-wa c j * ‖x - Cn n c‖ ^ 2) = ∑ j ∈ range (nw c), wc c j * ga (wa c j) (Cn n (wn c)) x -/ exact seq fun j hj => by rw [ga_eq (a j hj).le, wn, if_pos hc]
  simp [form₁, e, gradSq, sum_div, sq]
end HO
end
end

-- Module Ob
def Ob.Facts : Prop :=
  (((0 : ℝ) < (Numerics.«kap»)) ∧ (((0 : ℝ) < (Numerics.«de»)) ∧ ((∑ «c» ∈ Finset.range (4 : ℕ), ((Numerics.«th» «c») + ((((1 : ℝ) + ((1 : ℝ) / (Numerics.«kap»))) * (8 : ℝ)) * (Numerics.«cep» («c» - (1 : ℕ)))))) ≤ (1 : ℝ)))) ∧
  (∀ «c» : ℕ, «c» < (4 : ℕ) → (∀ «i» : ℕ, «i» < (Numerics.«nl» «c») → ((((Numerics.«il0» «c») + «i») < (Numerics.«KK»)) ∧ (∀ «s» : ℕ, «s» < (6 : ℕ) → ((Numerics.«oc» ((Numerics.«il0» «c») + «i») «s») = (Numerics.«lo» «c» «s»)))))) ∧
  (∀ «n» : ℕ, «n» < (9 : ℕ) → (∀ «c» : ℕ, «c» < (4 : ℕ) → (Numerics.psd (Numerics.«nl» «c») fun «i» «j» : ℕ => ((-(Numerics.«gU» «n» ((Numerics.«il0» «c») + «i») ((Numerics.«il0» «c») + «j»))) - (Nat.cast (if («i» = «j») then (1 : ℕ) else (0 : ℕ)) : ℝ))))) ∧
  True
section
noncomputable section
namespace HO
open Real Finset QM Numerics
def Kf := form₁ fun _ => 0
theorem Kf_comm (f g) : Kf f g = Kf g f := form₁_comm
theorem form_Kf {V f g} (hV : Weight V) (hf : Trial f) (hg : Trial g) : form₁ V f g = Kf f g + ∫ x, V x*(f x*g x) := by
  rw [Kf, form₁_eq hV hf hg, form₁_eq (by fun_prop) hf hg]; /-> ⊢ ∑ k, (∫ (x : Space), pd (unit k) f x * pd (unit k) g x) / 2 + ∫ (x : Space), V x * (f x * g x) = (∑ k, (∫ (x : Space), pd (unit k) f x * pd (unit k) g x) / 2 + ∫ (x : Space), 0 * (f x * g x)) + ∫ (x : Space), V x * (f x * g x) -/ simp
theorem Kf_self {f} (hf : Trial f) : Kf f f = (∫ x, gradSq f x)/2 := by rw [Kf, form₁_self (by fun_prop) hf]; simp
structure Lp (f L : Space → ℝ) : Prop where
  f' : Trial f
  L' : Trial L
  e : ∀ g, Trial g → Kf f g = -1/2*ip L g
theorem Lp_lin {K z F L} (a : ∀ i, Trial (F i)) (b : ∀ i, Trial (L i)) (h : ∀ i < K, Lp (F i) (L i)) : Lp (lin K z F) (lin K z L) := by
  refine ⟨t_lin a, t_lin b, fun g hg => ?_⟩
  --> g : Space → ℝ;  hg : Trial g  ⊢ Kf (lin K z F) g = -1 / 2 * ip (lin K z L) g
  rw [ip_lin b hg, mul_sum]
  --> ⊢ Kf (lin K z F) g = ∑ i ∈ range K, -1 / 2 * (z i * ip (L i) g)
  refine (form₁_sum (by fun_prop) _ _ (fun i _ => a i) hg).trans (seq fun i hi => ?_)
  --> i : ℕ;  hi : i < K  ⊢ z i * form₁ (fun x => 0) (F i) g = -1 / 2 * (z i * ip (L i) g)
  change _ * Kf _ _ = _
  --> ⊢ z i * Kf (F i) g = -1 / 2 * (z i * ip (L i) g)
  rw [(h i hi).e g hg]; /-> ⊢ z i * (-1 / 2 * ip (L i) g) = -1 / 2 * (z i * ip (L i) g) -/ ring
def bv (n s : ℕ) (z : ℕ → ℝ) := lin MM z (Ed n s)
@[fun_prop] theorem t_bv (n s z) : Trial (bv n s z) := t_lin (t_Ed n s)
theorem Ed4 (n p) : Ed n 4 p = Xi n 4 p := by ext; /-> x✝ : Space  ⊢ Ed n 4 p x✝ = Xi n 4 p x✝ -/ simp [Ed]
theorem Lp_bv (h : Gr.Facts) (n z) : Lp (bv n 4 z) (bv n 5 z) := Lp_lin (t_Ed n 4) (t_Ed n 5) fun p hp => by
  --> ⊢ Lp (Ed n 4 p) (Ed n 5 p)
  refine ⟨t_Ed .., t_Ed .., fun g hg => ?_⟩
  --> g : Space → ℝ;  hg : Trial g  ⊢ Kf (Ed n 4 p) g = -1 / 2 * ip (Ed n 5 p) g
  rw [Kf, green₁ (h := fun x => -1/2*Ed n 5 p x) [] (by fun_prop) (t_Ed ..) hg (by fun_prop)]
  --> ⊢ ∫ (x : Space), -1 / 2 * Ed n 5 p x * g x = -1 / 2 * ip (Ed n 5 p) g
  · simp only [mul_assoc, integral_const_mul, ip]
  --> ⊢ ∀ x ∉ [], ContDiffAt ℝ 2 (Ed n 4 p) x
  · intro x _; rw [Ed4, Xi4 h n hp]; apply ContDiff.contDiffAt; unfold gto
    --> x : Space;  a✝ : x ∉ []
    --> ⊢ ContDiff ℝ 2 fun x => (∏ k, (x.ofLp k - (Cn n (pc p)).ofLp k) ^ (fun k => pl p ↑k) k) * rexp (-pa p * ‖x - Cn n (pc p)‖ ^ 2)
    have : ContDiff ℝ 2 fun x : Space => ‖x-Cn n (pc p)‖^2 := (contDiff_id.sub contDiff_const).norm_sq ℝ
    exact ContDiff.mul (by fun_prop) (contDiff_const.mul this).exp
  --> ⊢ ∀ x ∉ [], -lap (Ed n 4 p) x / 2 + 0 * Ed n 4 p x = -1 / 2 * Ed n 5 p x
  · intro x _; rw [Ed4, Ed, W5, Xi5 h n hp]; /-> x : Space;  a✝ : x ∉ []  ⊢ -lap (Xi n 4 p) x / 2 + 0 * Xi n 4 p x = -1 / 2 * (1 * lap (Xi n 4 p) x) -/ ring
theorem bv_W {s} (h : s ≠ 5) (n z x) : bv n s z x = W n s x*bv n 4 z x := by
  simp only [bv, lin, Ed, Xi_ne h, W4, mul_sum, one_mul, mul_left_comm]
def dv (n : ℕ) (z : ℕ → ℕ → ℝ) (x : Space) := ∑ s ∈ range 6, bv n s (z s) x
@[fun_prop] theorem t_dv (n z) : Trial (dv n z) := by unfold dv; /-> ⊢ Trial fun x => ∑ s ∈ range 6, bv n s (z s) x -/ fun_prop
theorem ip_dv (n z) {g} (hg : Trial g) : ip (dv n z) g = ∑ s ∈ range 6, ip (bv n s (z s)) g := by
  simp only [ip, dv, sum_mul]; /-> ⊢ ∫ (x : Space), ∑ i ∈ range 6, bv n i (z i) x * g x = ∑ s ∈ range 6, ∫ (x : Space), bv n s (z s) x * g x -/ isp
theorem ip_bv (n s e z y) : ip (bv n s z) (bv n e y) = ∑ p ∈ range MM, z p*∑ q ∈ range MM, y q*ip (Ed n s p) (Ed n e q) := by
  rw [bv, ip_lin (t_Ed n s) (t_bv ..)]; /-> ⊢ ∑ a ∈ range MM, z a * ip (Ed n s a) (bv n e y) = … -/ simp only [bv, ip_lin' (t_Ed n e) (t_Ed ..)]
theorem dv_op (n) (o z : ℕ → ℝ) (x) : dv n (fun s p => o s*z p) x = (∑ c ∈ range 4, o c*W n c x+o 4)*bv n 4 z x + o 5*bv n 5 z x := by
  have e (s) : bv n s (fun p => o s*z p) x = o s*bv n s z x := by simp only [bv, lin, mul_sum, mul_assoc]
  simp only [dv, e, sum_range_succ, sum_range_zero]
  --> ⊢ 0 + o 0 * bv n 0 z x + o 1 * bv n 1 z x + o 2 * bv n 2 z x + o 3 * bv n 3 z x + o 4 * bv n 4 z x + o 5 * bv n 5 z x = (0 + o 0 * W n 0 x + o 1 * W n 1 x + o 2 * W n 2 x + o 3 * W n 3 x + o 4) * bv n 4 z x + o 5 * bv n 5 z x
  rw [bv_W (s := 0), bv_W (s := 1), bv_W (s := 2), bv_W (s := 3)]; ring; /-> ⊢ 3 ≠ 5 -/ all_goals omega
def gf (n a : ℕ) := dv n fun s p => oc a s*UU n a p
@[fun_prop] theorem t_gf (n a) : Trial (gf n a) := t_dv ..
theorem ip_gf (h : Gr.Facts) (n a z) : ip (gf n a) (bv n 4 z) = ∑ q ∈ range MM, z q*Gg n q a := by
  rw [bv, ip_lin' (t_Ed n 4) (t_gf ..)]; refine seq fun q hq => ?_; congr 1
  --> q : ℕ;  hq : q < MM  ⊢ ip (gf n a) (Ed n 4 q) = Gg n q a
  rw [gf, ip_dv _ _ (t_Ed ..)]; refine seq fun s hs => ?_
  --> s : ℕ;  hs : s < 6
  --> ⊢ ip (bv n s fun p => oc a s * UU n a p) (Ed n 4 q) = if oc a s = 0 then 0 else ∑ p ∈ range MM, cg n s p a * G3 n s 4 p q
  rw [bv, ip_lin (t_Ed n s) (t_Ed ..)]; split_ifs with g
  --> g : oc a s = 0  ⊢ ∑ a_1 ∈ range MM, oc a s * UU n a a_1 * ip (Ed n s a_1) (Ed n 4 q) = 0
  · simp [g]
  --> g : ¬oc a s = 0
  --> ⊢ ∑ a_1 ∈ range MM, oc a s * UU n a a_1 * ip (Ed n s a_1) (Ed n 4 q) = ∑ p ∈ range MM, cg n s p a * G3 n s 4 p q
  · exact seq fun p hp => by rw [G3_eq h n hs (by omega) hp hq]; /-> p : ℕ;  hp : p < MM  ⊢ oc a s * UU n a p * ip (Ed n s p) (Ed n 4 q) = cg n s p a * ip (Ed n s p) (Ed n 4 q) -/ rfl
theorem gard (hG : Gr.Facts) (hR : Ri.Facts) (h : Ob.Facts) {n c v} (hn : n < 9) (hc : c < 4) (hv : Trial v) :
    0 ≤ th c*Kf v v + dl c*ip v v + (∫ x, W n c x*(v x*v x)) + ∑ i ∈ range (nl c), ip (gf n (il0 c+i)) v^2 := by
  have t := (hR.1 c hc).1
  --> t : 0 < th c
  have w : Weight fun x => (dl c+W n c x)/th c := by fun_prop
  have F {f g} (hf : Trial f) (hg : Trial g) : th c*form₁ (fun x => (dl c+W n c x)/th c) f g = th c*Kf f g+dl c*ip f g+∫ x, W n c x*(f x*g x) := by
    rw [form_Kf w hf hg]; simp only [div_mul_eq_mul_div, add_mul]; isp; unfold ip; field_simp; simp only [mul_assoc]; /-> ⊢ th c * Kf f g + ((dl c * ∫ (a : Space), f a * g a) + ∫ (a : Space), W n c a * (f a * g a)) = (th c * Kf f g + dl c * ∫ (a : Space), f a * g a) + ∫ (a : Space), W n c a * (f a * g a) -/ ring
  have E {i g} (hi : i < nl c) (hg : Trial g) : th c*form₁ (fun x => (dl c+W n c x)/th c) (bv n 4 (UU n (il0 c+i))) g = ip (gf n (il0 c+i)) g := by
    have o := (h.2.1 c hc i hi).2
    --> o : ∀ s < 6, oc (il0 c + i) s = lo c s
    generalize il0 c+i = a at *
    --> a : ℕ;  o : ∀ s < 6, oc a s = lo c s
    --> ⊢ th c * form₁ (fun x => (dl c + W n c x) / th c) (bv n 4 (UU n a)) g = ip (gf n a) g
    have e (x) : gf n a x*g x = -th c/2*(bv n 5 (UU n a) x*g x)+dl c*(bv n 4 (UU n a) x*g x)+W n c x*(bv n 4 (UU n a) x*g x) := by
      rw [gf, dv_op]; /-> ⊢ ((∑ c ∈ range 4, oc a c * W n c x + oc a 4) * bv n 4 (UU n a) x + oc a 5 * bv n 5 (UU n a) x) * g x = … -/ interval_cases c <;> simp [sum_range_succ, o, lo] <;> ring
    rw [F (t_bv ..) hg, (Lp_bv hG ..).e g hg]; simp only [ip, e]; isp; /-> ⊢ (th c * (-1 / 2 * ∫ (x : Space), bv n 5 (UU n a) x * g x) + dl c * ∫ (x : Space), bv n 4 (UU n a) x * g x) + ∫ (x : Space), W n c x * (bv n 4 (UU n a) x * g x) = ((-th c / 2 * ∫ (x : Space), bv n 5 (UU n a) x * g x) + dl c * ∫ (x : Space), bv n 4 (UU n a) x * g x) + ∫ (x : Space), W n c x * (bv n 4 (UU n a) x * g x) -/ ring
  have A := ((isL2Form_form₁ w).toIsForm.mul (th c)).finite_rank_le (n := nl c) (u := fun i => bv n 4 (UU n (il0 c+i))) (d := fun _ => 1)
    ((few hR n hc).mono fun f hf => ⟨hf, fun g => mul_nonneg t.le (by simpa using g)⟩) (fun _ _ => t_bv ..) (by simp)
    (psd_congr (h.2.2.1 n hn c hc) fun i hi j _ => by rw [E hi (t_bv ..), ip_gf hG]; push_cast; rfl) v hv
  --> A : 0 ≤ th c * form₁ (fun x => (dl c + W n c x) / th c) v v + ∑ i ∈ range (nl c), (th c * form₁ (fun x => (dl c + W n c x) / th c) (bv n 4 (UU n (il0 c + i))) v) ^ 2 / 1
  rw [F hv hv] at A
  --> A : 0 ≤ (th c * Kf v v + dl c * ip v v + ∫ (x : Space), W n c x * (v x * v x)) + …
  refine A.trans_eq ?_; congr 1; /-> ⊢ ∑ i ∈ range (nl c), (th c * form₁ (fun x => (dl c + W n c x) / th c) (bv n 4 (UU n (il0 c + i))) v) ^ 2 / 1 = … -/ exact seq fun i hi => by rw [E hi hv, div_one]
theorem hardy' {f} (hf : Trial f) (R : Space) : ∫ x, 1/‖x-R‖^2*f x^2 ≤ 8*Kf f f := by
  obtain ⟨F, h⟩ := hf.exists_approximates
  --> F : ℕ → Space → ℝ;  h : Approximates F f
  have := le_of_tendsto_of_tendsto' (h.value.sq.integral_mul (V := fun x => 1/‖x-R‖^2) (by fun_prop)) (h.gradSq.integral.const_mul 4) fun n => hardy (h.test n) R
  --> this : ∫ (x : Space), 1 / ‖x - R‖ ^ 2 * f x ^ 2 ≤ 4 * ∫ (x : Space), gradSq f x
  rw [Kf_self hf]; /-> ⊢ ∫ (x : Space), 1 / ‖x - R‖ ^ 2 * f x ^ 2 ≤ 8 * ((∫ (x : Space), gradSq f x) / 2) -/ linarith
theorem Sr_eq {k} (h : 0 ≤ cb k) (R x : Space) : Sr k ‖x-R‖ = cep k*ga (4*cb k) R x*(1/‖x-R‖^2) := by
  rw [ga_eq (by positivity), Sr]; /-> ⊢ cep k * rexp (-(4 * cb k) * ‖x - R‖ ^ 2) / ‖x - R‖ ^ 2 = cep k * rexp (-(4 * cb k) * ‖x - R‖ ^ 2) * (1 / ‖x - R‖ ^ 2) -/ ring
theorem w_Sr {k} (h : 0 ≤ cb k) (R : Space) : Weight fun x => Sr k ‖x-R‖ := by simp only [Sr_eq h]; /-> ⊢ Weight fun x => cep k * ga (4 * cb k) R x * (1 / ‖x - R‖ ^ 2) -/ fun_prop
theorem Sr_nn {k} (h : 0 ≤ cep k) (r) : 0 ≤ Sr k r := by unfold Sr; /-> ⊢ 0 ≤ cep k * rexp (-(4 * cb k) * r ^ 2) / r ^ 2 -/ positivity
theorem loc {f L b} (h : Lp f L) (hb : 0 ≤ b) (C) : 2*Kf (fun x => ga b C x*f x) (fun x => ga b C x*f x) ≤
    (∫ x, 16*b*(ga (7/4*b) C x-ga (2*b) C x)*f x*f x) - ∫ x, ga (2*b) C x*f x*L x := by
  have hf := h.f'
  --> hf : Trial f
  have T (a) : Trial fun x => ga a C x*f x := hf.tempered_mul (t_ga ..)
  have E := h.e _ (T (2*b)); rw [ip_comm, ip] at E
  --> E : (Kf f fun x => ga (2 * b) C x * f x) = -1 / 2 * ∫ (x : Space), ga (2 * b) C x * f x * L x
  suffices 2*Kf (fun x => ga b C x*f x) (fun x => ga b C x*f x) ≤ (∫ x, 16*b*(ga (7/4*b) C x-ga (2*b) C x)*f x*f x) + 2*Kf f fun x => ga (2*b) C x*f x by linarith
  have T1 := T b; have T2 := T (2*b)
  --> T1 : Trial fun x => ga b C x * f x;  T2 : Trial fun x => ga (2 * b) C x * f x
  simp only [Kf, form₁, zero_mul, add_zero, ← integral_const_mul]
  --> ⊢ ∫ (a : Space), 2 * ∑ k, pd (unit k) (fun x => ga b C x * f x) a * pd (unit k) (fun x => ga b C x * f x) a / 2 ≤ … + ∫ (a : Space), 2 * ∑ k, pd (unit k) f a * pd (unit k) (fun x => ga (2 * b) C x * f x) a / 2
  rw [← integral_add (by fun_prop) (by fun_prop)]
  --> ⊢ … ≤ ∫ (a : Space), 16 * b * (ga (7 / 4 * b) C a - ga (2 * b) C a) * f a * f a + …
  refine integral_mono_ae (by fun_prop) (by fun_prop) ?_
  --> ⊢ (fun a => …) ≤ᵐ[volume] fun a => …
  filter_upwards [hf.ae_differentiableAt] with x hx
  --> x : Space;  hx : DifferentiableAt ℝ f x
  --> ⊢ 2 * ∑ k, pd (unit k) (fun x => ga b C x * f x) x * pd (unit k) (fun x => ga b C x * f x) x / 2 ≤ 16 * b * (ga (7 / 4 * b) C x - ga (2 * b) C x) * f x * f x + 2 * ∑ k, pd (unit k) f x * pd (unit k) (fun x => ga (2 * b) C x * f x) x / 2
  have d : DifferentiableAt ℝ (fun y : Space => ‖y-C‖^2) x := (differentiableAt_id.sub_const C).norm_sq ℝ
  have P {a} (ha : 0 ≤ a) (k) : pd (unit k) (fun x => ga a C x*f x) x = ga a C x*(pd (unit k) f x-2*a*(x k-C k)*f x) := by
    simp only [ga_eq ha]; rw [pd_mul (d.const_mul _).exp hx, pd_exp (d.const_mul _), pd_const_mul, pd_norm_sq]; /-> ⊢ rexp (-a * ‖x - C‖ ^ 2) * (-a * (2 * (x.ofLp k - C.ofLp k))) * f x + rexp (-a * ‖x - C‖ ^ 2) * pd (unit k) f x = rexp (-a * ‖x - C‖ ^ 2) * … -/ ring
  have e1 : ga (2*b) C x = ga b C x^2 := by rw [ga_eq hb, ga_eq (by positivity), ← exp_nat_mul]; congr 1; /-> ⊢ -(2 * b) * ‖x - C‖ ^ 2 = ↑2 * (-b * ‖x - C‖ ^ 2) -/ ring
  have e2 : ga (7/4*b) C x = ga b C x^2*exp (b*‖x-C‖^2/4) := by rw [ga_eq hb, ga_eq (by positivity), ← exp_nat_mul, ← exp_add]; congr 1; /-> ⊢ -(7 / 4 * b) * ‖x - C‖ ^ 2 = ↑2 * (-b * ‖x - C‖ ^ 2) + b * ‖x - C‖ ^ 2 / 4 -/ ring
  have := mul_le_mul_of_nonneg_left (add_one_le_exp (b*‖x-C‖^2/4)) (show 0 ≤ b*ga b C x^2*f x^2 by positivity)
  --> this : b * ga b C x ^ 2 * f x ^ 2 * (b * ‖x - C‖ ^ 2 / 4 + 1) ≤ b * ga b C x ^ 2 * f x ^ 2 * rexp (b * ‖x - C‖ ^ 2 / 4)
  simp only [P hb, P (a := 2*b) (by positivity), e1, e2, Fin.sum_univ_three]
  simp only [nsq, PiLp.sub_apply] at this ⊢; /-> this : b * ga b C x ^ 2 * f x ^ 2 * (b * ((x.ofLp 0 - C.ofLp 0) ^ 2 + (x.ofLp 1 - C.ofLp 1) ^ 2 + (x.ofLp 2 - C.ofLp 2) ^ 2) / 4 + 1) ≤ b * ga b C x ^ 2 * f x ^ 2 * rexp (b * ((x.ofLp 0 - C.ofLp 0) ^ 2 + (x.ofLp 1 - C.ofLp 1) ^ 2 + (x.ofLp 2 - C.ofLp 2) ^ 2) / 4)  ⊢ (long) -/ linarith
theorem Sbound (hE : En.Facts) (hG : Gr.Facts) (k : 0 < kap) (n z) {c v} (hc : c < 4) (hv : Trial v) {R} (hR : ‖R-Cn n c‖^2 ≤ hs c) :
    ∫ x, Sr (c-1) ‖x-R‖*(bv n 4 z x+v x)^2 ≤ sc c*(ip (bv n (6+c) z) (bv n 4 z)-ip (bv n (10+c) z) (bv n 5 z)) + (1+1/kap)*8*cep (c-1)*Kf v v := by
  obtain ⟨e, b, _⟩ := hE.2.1 (c-1) (by omega)
  --> e : 0 ≤ cep (c - 1);  b : 0 ≤ cb (c - 1)
  --> right✝ : 0 ≤ cZ (c - 1) ∧ (∀ j < nq (c - 1), 0 ≤ cq (c - 1) j ∧ 0 < cv (c - 1) j) ∧ ∀ j < nc (c - 1), 0 < ca (c - 1) j
  have w := w_Sr b R
  --> w : Weight fun x => Sr (c - 1) ‖x - R‖
  have A := loc (Lp_bv hG n z) b (Cn n c)
  --> A : (2 * Kf (fun x => ga (cb (c - 1)) (Cn n c) x * bv n 4 z x) fun x => ga (cb (c - 1)) (Cn n c) x * bv n 4 z x) ≤ (∫ (x : Space), 16 * cb (c - 1) * (ga (7 / 4 * cb (c - 1)) (Cn n c) x - ga (2 * cb (c - 1)) (Cn n c) x) * bv n 4 z x * bv n 4 z x) - ∫ (x : Space), ga (2 * cb (c - 1)) (Cn n c) x * bv n 4 z x * bv n 5 z x
  have W1 (x) : W n (6+c) x = 16*cb (c-1)*(ga (7/4*cb (c-1)) (Cn n c) x-ga (2*cb (c-1)) (Cn n c) x) := by
    interval_cases c <;> simp [W, nw, wc, wa, wn, sum_range_succ] <;> ring
  have W2 (x) : W n (10+c) x = ga (2*cb (c-1)) (Cn n c) x := by
    interval_cases c <;> simp [W, nw, wc, wa, wn]
  simp only [ip, bv_W (s := 6+c) (by omega), bv_W (s := 10+c) (by omega), W1, W2]
  --> ⊢ … ≤ sc c * ((∫ (x : Space), 16 * cb (c - 1) * (ga (7 / 4 * cb (c - 1)) (Cn n c) x - ga (2 * cb (c - 1)) (Cn n c) x) * bv n 4 z x * bv n 4 z x) - ∫ (x : Space), ga (2 * cb (c - 1)) (Cn n c) x * bv n 4 z x * bv n 5 z x) + …
  have hf := t_bv n 4 z
  --> hf : Trial (bv n 4 z)
  generalize bv n 4 z = f at *
  --> f : Space → ℝ
  --> A : (2 * Kf (fun x => ga (cb (c - 1)) (Cn n c) x * f x) fun x => ga (cb (c - 1)) (Cn n c) x * f x) ≤ (∫ (x : Space), … * f x * f x) - ∫ (x : Space), ga (2 * cb (c - 1)) (Cn n c) x * f x * bv n 5 z x
  --> hf : Trial f
  --> ⊢ ∫ (x : Space), Sr (c - 1) ‖x - R‖ * (f x + v x) ^ 2 ≤ sc c * ((∫ (x : Space), … * f x * f x) - ∫ (x : Space), ga (2 * cb (c - 1)) (Cn n c) x * f x * bv n 5 z x) + …
  have T := hf.tempered_mul (t_ga (cb (c-1)) (Cn n c))
  --> T : Trial fun x => ga (cb (c - 1)) (Cn n c) x * f x
  have B := hardy' T R
  --> B : ∫ (x : Space), 1 / ‖x - R‖ ^ 2 * (ga (cb (c - 1)) (Cn n c) x * f x) ^ 2 ≤ 8 * Kf (fun x => ga (cb (c - 1)) (Cn n c) x * f x) fun x => ga (cb (c - 1)) (Cn n c) x * f x
  have s : 0 ≤ sc c := by unfold sc; /-> ⊢ 0 ≤ (1 + kap) * (4 * cep (c - 1) * rexp (4 * cb (c - 1) * hs c)) -/ positivity
  have C : ∫ x, Sr (c-1) ‖x-R‖*(f x+v x)^2 ≤ ∫ x, (sc c/4*(1/‖x-R‖^2*(ga (cb (c-1)) (Cn n c) x*f x)^2) + (1+1/kap)*cep (c-1)*(1/‖x-R‖^2*v x^2)) := by
    refine integral_mono (by simp only [Sr_eq b]; fun_prop) (by fun_prop) fun x => ?_
    --> x : Space
    --> ⊢ Sr (c - 1) ‖x - R‖ * (f x + v x) ^ 2 ≤ sc c / 4 * (1 / ‖x - R‖ ^ 2 * (ga (cb (c - 1)) (Cn n c) x * f x) ^ 2) + (1 + 1 / kap) * cep (c - 1) * (1 / ‖x - R‖ ^ 2 * v x ^ 2)
    have y : (f x+v x)^2 ≤ (1+kap)*f x^2+(1+1/kap)*v x^2 := by field_simp; /-> ⊢ (f x + v x) ^ 2 * kap ≤ f x ^ 2 * kap * (1 + kap) + v x ^ 2 * (kap + 1) -/ nlinarith [sq_nonneg (kap*f x-v x)]
    have p : ‖x-Cn n c‖^2 ≤ 2*‖x-R‖^2+2*hs c := by
      grw [norm_sub_le_norm_sub_add_norm_sub x R]; /-> ⊢ (‖x - R‖ + ‖R - Cn n c‖) ^ 2 ≤ 2 * ‖x - R‖ ^ 2 + 2 * hs c -/ linarith [sq_nonneg (‖x-R‖-‖R-Cn n c‖)]
    have a1 : Sr (c-1) ‖x-R‖ ≤ cep (c-1)*(exp (4*cb (c-1)*hs c)*ga (cb (c-1)) (Cn n c) x^2)/‖x-R‖^2 := by
      rw [Sr, ga_eq b, ← exp_nat_mul, ← exp_add]; gcongr; push_cast; /-> ⊢ -(4 * cb (c - 1)) * ‖x - R‖ ^ 2 ≤ 4 * cb (c - 1) * hs c + 2 * (-cb (c - 1) * ‖x - Cn n c‖ ^ 2) -/ nlinarith
    have a2 : Sr (c-1) ‖x-R‖ ≤ cep (c-1)*1/‖x-R‖^2 := by
      rw [Sr]; gcongr; rw [exp_le_one_iff]; /-> ⊢ -(4 * cb (c - 1)) * ‖x - R‖ ^ 2 ≤ 0 -/ nlinarith [sq_nonneg ‖x-R‖]
    simp only [sc]
    --> ⊢ … ≤ (1 + kap) * (4 * cep (c - 1) * rexp (4 * cb (c - 1) * hs c)) / 4 * … + …
    linear_combination mul_le_mul_of_nonneg_left y (Sr_nn e ‖x-R‖) + mul_le_mul_of_nonneg_left a1 (show 0 ≤ (1+kap)*f x^2 by positivity) + mul_le_mul_of_nonneg_left a2 (show 0 ≤ (1+1/kap)*v x^2 by positivity)
  isp_at C
  --> C : … ≤ (sc c / 4 * ∫ (a : Space), 1 / ‖a - R‖ ^ 2 * (ga (cb (c - 1)) (Cn n c) a * f a) ^ 2) + (1 + 1 / kap) * cep (c - 1) * ∫ (a : Space), 1 / ‖a - R‖ ^ 2 * v a ^ 2
  linear_combination C + mul_le_mul_of_nonneg_left A s + mul_le_mul_of_nonneg_left B s/4 + mul_le_mul_of_nonneg_left (hardy' hv R) (show 0 ≤ (1+1/kap)*cep (c-1) by positivity)
def vm (z : ℕ → ℝ) (A : ℕ → ℕ → ℝ) (p : ℕ) := ∑ a ∈ range KK, z a*A a p
theorem sw (m n : ℕ) (z y : ℕ → ℝ) (A : ℕ → ℕ → ℝ) : ∑ p ∈ range m, (∑ a ∈ range n, z a*A a p)*y p = ∑ a ∈ range n, z a*∑ p ∈ range m, A a p*y p := by
  simp only [sum_mul, mul_sum, mul_assoc]; exact sum_comm
theorem bv_vm (n s z A) : bv n s (vm z A) = lin KK z fun a => bv n s (A a) := by ext x; /-> x : Space  ⊢ bv n s (vm z A) x = lin KK z (fun a => bv n s (A a)) x -/ exact sw ..
theorem dv_vm (n z) (A : ℕ → ℕ → ℕ → ℝ) : dv n (fun s => vm z fun a => A a s) = lin KK z fun a => dv n (A a) := by
  ext x; simp only [dv, bv_vm, lin, mul_sum]; /-> x : Space  ⊢ ∑ x_1 ∈ range 6, ∑ x_2 ∈ range KK, z x_2 * bv n x_1 (A x_2 x_1) x = ∑ a ∈ range KK, ∑ i ∈ range 6, z a * bv n i (A a i) x -/ exact sum_comm
theorem ip_bv' (n s e z y) : ip (bv n s z) (bv n e y) = ∑ p ∈ range MM, ∑ q ∈ range MM, z p*(ip (Ed n s p) (Ed n e q)*y q) := by
  simp only [ip_bv, mul_sum, mul_comm (y _)]
theorem q_bil (z) (A B G : ℕ → ℕ → ℝ) : quad KK (fun a b => ∑ p ∈ range MM, A a p*∑ q ∈ range MM, G p q*B b q) z = ∑ p ∈ range MM, ∑ q ∈ range MM, vm z A p*(G p q*vm z B q) := by
  simp only [mul_sum, quad_sum]; refine seq fun p _ => seq fun q _ => ?_
  --> p : ℕ;  x✝¹ : p < MM;  q : ℕ;  x✝ : q < MM
  --> ⊢ quad KK (fun i j => A i p * (G p q * B j q)) z = vm z A p * (G p q * vm z B q)
  rw [quad_outer]; /-> ⊢ (∑ i ∈ range KK, A i p * z i) * ∑ i ∈ range KK, G p q * B i q * z i = vm z A p * (G p q * vm z B q) -/ simp only [vm, mul_assoc, ← mul_sum, mul_comm (z _)]
theorem q_RR (h : Gr.Facts) (n z) : quad KK (RR n) z = ip (dv n fun s => vm z fun a => cr n a s) (dv n fun s => vm z fun a => cr n a s) := by
  let F (s) := bv n s (vm z fun a => cr n a s)
  have : quad KK (RR n) z = ∑ s ∈ range 6, ∑ e ∈ range 6, (if e = s then 1 else if s < e then 2 else 0)*ip (F s) (F e) := by
    unfold RR; rw [quad_sum]; refine seq fun s hs => ?_
    --> s : ℕ;  hs : s < 6  ⊢ quad KK (fun a b => ∑ p ∈ range MM, cr n a s p * Gr1 n s p b) z = …
    simp only [Gr1, mul_sum (range 6), sum_comm (t := range 6)]; rw [quad_sum]; refine seq fun e he => ?_
    --> e : ℕ;  he : e < 6
    --> ⊢ quad KK (fun a b => ∑ x ∈ range MM, cr n a s x * if e < s then 0 else ∑ q ∈ range MM, G4 n x s e q * cr n b e q) z = …
    by_cases g : e < s
    --> g : e < s
    · simp [g, g.ne, g.not_gt, quad]
    --> g : ¬e < s
    simp only [if_neg g]; rw [q_bil, ip_bv']; simp only [mul_sum]
    --> ⊢ ∑ p ∈ range MM, ∑ q ∈ range MM, vm z (fun a => cr n a s) p * (G4 n p s e q * vm z (fun b => cr n b e) q) = ∑ x ∈ range MM, ∑ i ∈ range MM, … * (vm z (fun a => cr n a s) x * (ip (Ed n s x) (Ed n e i) * vm z (fun b => cr n b e) i))
    refine seq fun p hp => seq fun q hq => ?_
    --> p : ℕ;  hp : p < MM;  q : ℕ;  hq : q < MM
    --> ⊢ … = … * (vm z (fun a => cr n a s) p * (ip (Ed n s p) (Ed n e q) * vm z (fun b => cr n b e) q))
    rw [G4, G3_eq h n hs he hp hq]; /-> ⊢ vm z (fun a => cr n a s) p * ((if e = s then ip (Ed n s p) (Ed n e q) else if s < e then 2 * ip (Ed n s p) (Ed n e q) else 0) * vm z (fun b => cr n b e) q) = … -/ split_ifs <;> ring
  rw [this, ip_dv _ _ (t_dv ..)]; simp only [ip_comm _ (dv _ _), ip_dv _ _ (t_bv ..)]
  --> ⊢ ∑ s ∈ range 6, ∑ e ∈ range 6, (if e = s then 1 else if s < e then 2 else 0) * ip (F s) (F e) = ∑ x ∈ range 6, ∑ s ∈ range 6, ip (bv n s (vm z fun a => cr n a s)) (bv n x (vm z fun a => cr n a x))
  change _ = ∑ s ∈ range 6, ∑ e ∈ range 6, ip (F e) (F s)
  --> ⊢ … = ∑ s ∈ range 6, ∑ e ∈ range 6, ip (F e) (F s)
  clear_value F; simp [sum_range_succ, ip_comm]; ring
def V1 (n : ℕ) (t : ℝ) (x : Space) := ∑ c ∈ range 4, (W n c x - Sr (c-1) ‖x-Ce t c‖)
theorem w_V1 (hE : En.Facts) (n t) : Weight (V1 n t) := by
  have w (c) (hc : c ∈ range 4) := w_Sr (hE.2.1 (c-1) (by have := mem_range.1 hc; omega)).2.1 (Ce t c)
  --> w : ∀ c ∈ range 4, Weight fun x => Sr (c - 1) ‖x - Ce t c‖
  exact Weight.sum _ fun c hc => Weight.sub (by fun_prop) (w c hc)
theorem one_body (hE : En.Facts) (hG : Gr.Facts) (hR : Ri.Facts) (h : Ob.Facts) {n t u} (hn : n < 9) (ht : (t-tn n)^2 ≤ 1/100) (hu : Trial u) :
    quad KK (QQ n) (fun a => ip (gf n a) u) ≤ form₁ (V1 n t) u u - mue*ip u u := by
  generalize hz : (fun a => ip (gf n a) u) = z
  --> z : ℕ → ℝ;  hz : (fun a => ip (gf n a) u) = z  ⊢ quad KK (QQ n) z ≤ form₁ (V1 n t) u u - mue * ip u u
  let y := vm z (PH n)
  have tf := t_bv n 4 y
  --> tf : Trial (bv n 4 y)
  obtain ⟨v, hv, e⟩ : ∃ v, Trial v ∧ u = fun x => bv n 4 y x+v x := ⟨fun x => u x-bv n 4 y x, by fun_prop, by simp⟩
  obtain ⟨k, d, θ⟩ := h.1
  --> k : 0 < kap;  d : 0 < de;  θ : ∑ c ∈ range 4, (th c + (1 + 1 / kap) * 8 * cep (c - 1)) ≤ 1
  have Y {a} (ha : a < KK) : ∑ b ∈ range KK, Yy n a b*z b = ip (gf n a) v := by
    have : z a = ip (gf n a) (bv n 4 y)+ip (gf n a) v := by rw [← hz, e]; simp only [ip, mul_add]; /-> ⊢ ∫ (x : Space), gf n a x * bv n 4 y x + gf n a x * v x = (∫ (x : Space), gf n a x * bv n 4 y x) + ∫ (x : Space), gf n a x * v x -/ isp
    simp only [Yy, sub_mul, sum_sub_distrib]
    --> ⊢ ∑ x ∈ range KK, ↑(if a = x then 1 else 0) * z x - ∑ x ∈ range KK, (∑ q ∈ range MM, PH n x q * Gg n q a) * z x = ip (gf n a) v
    rw [ip_gf hG] at this; simp only [y, vm, sw, mul_comm (z _) (∑ _ ∈ _, _)] at this
    --> this : z a = ∑ x ∈ range KK, (∑ p ∈ range MM, PH n x p * Gg n p a) * z x + ip (gf n a) v
    simp only [Nat.cast_ite, Nat.cast_one, Nat.cast_zero, ite_mul, one_mul, zero_mul, sum_ite_eq, mem_range, ha, if_true]; /-> ⊢ z a - ∑ x ∈ range KK, (∑ q ∈ range MM, PH n x q * Gg n q a) * z x = ip (gf n a) v -/ linarith
  let H := dv n fun s p => ho s*y p
  let r := dv n fun s => vm z fun a => cr n a s
  have tr : Trial r := t_dv ..
  have q1 : quad KK (fun a b => ∑ p ∈ range MM, PH n a p*HP n p b) z = ip H (bv n 4 y) - ∑ c ∈ range 4, sc c*(ip (bv n (6+c) y) (bv n 4 y)-ip (bv n (10+c) y) (bv n 5 y)) := by
    simp only [HP]; rw [q_bil, ip_dv _ _ tf]
    --> ⊢ ∑ p ∈ range MM, ∑ q ∈ range MM, vm z (PH n) p * (HS n p q * vm z (PH n) q) = ∑ s ∈ range 6, ip (bv n s fun p => ho s * y p) (bv n 4 y) - …
    simp only [ip_bv', ← sum_sub_distrib, mul_sum, sum_comm (s := range 6), sum_comm (s := range 4)]
    --> ⊢ … = ∑ x ∈ range MM, ∑ x_1 ∈ range MM, (∑ x_2 ∈ range 6, ho x_2 * y x * (ip (Ed n x_2 x) (Ed n 4 x_1) * y x_1) - ∑ x_2 ∈ range 4, sc x_2 * (y x * (ip (Ed n (6 + x_2) x) (Ed n 4 x_1) * y x_1) - y x * (ip (Ed n (10 + x_2) x) (Ed n 5 x_1) * y x_1)))
    refine seq fun p hp => seq fun q hq => ?_
    --> p : ℕ;  hp : p < MM;  q : ℕ;  hq : q < MM
    --> ⊢ … = ∑ x ∈ range 6, ho x * y p * (ip (Ed n x p) (Ed n 4 q) * y q) - ∑ x ∈ range 4, sc x * (y p * (ip (Ed n (6 + x) p) (Ed n 4 q) * y q) - y p * (ip (Ed n (10 + x) p) (Ed n 5 q) * y q))
    simp (disch := omega) only [HS, sum_range_succ, sum_range_zero, G3_eq hG, Gc_eq hG, y]; ring
  have q2 : quad KK (fun a b => ∑ e ∈ range KK, CC n a e*Yy n e b) z = ip H v - ip r v := by
    have A (x) : H x = r x+lin KK (vm z (CC n)) (gf n) x := by
      unfold gf; rw [← dv_vm]; simp only [H, r, dv, bv, lin, ← sum_add_distrib, ← add_mul]
      --> ⊢ ∑ s ∈ range 6, ∑ x_1 ∈ range MM, ho s * y x_1 * Ed n s x_1 x = ∑ x_1 ∈ range 6, ∑ x_2 ∈ range MM, (vm z (fun a => cr n a x_1) x_2 + vm (vm z (CC n)) (fun a p => oc a x_1 * UU n a p) x_2) * Ed n x_1 x_2 x
      refine seq fun s _ => seq fun p _ => ?_; congr 1
      --> s : ℕ;  x✝¹ : s < 6;  p : ℕ;  x✝ : p < MM
      --> ⊢ ho s * y p = vm z (fun a => cr n a s) p + vm (vm z (CC n)) (fun a p => oc a s * UU n a p) p
      simp only [y, vm, sw]; rw [mul_sum, ← sum_add_distrib]; refine seq fun a _ => ?_
      --> a : ℕ;  x✝ : a < KK
      --> ⊢ ho s * (z a * PH n a p) = z a * cr n a s p + z a * ∑ p_1 ∈ range KK, CC n a p_1 * (oc p_1 s * UU n p_1 p)
      rw [cr, seq (g := fun b => CC n a b*(oc b s*UU n b p)) fun b _ => by split_ifs with g <;> simp [cg, g]]; /-> ⊢ ho s * (z a * PH n a p) = z a * (ho s * PH n a p - ∑ i ∈ range KK, CC n a i * (oc i s * UU n i p)) + … -/ ring
    have T := t_lin (K := KK) (z := vm z (CC n)) (t_gf n)
    --> T : Trial (lin KK (vm z (CC n)) (gf n))
    have : ip H v-ip r v = ip (lin KK (vm z (CC n)) (gf n)) v := by simp only [ip, A, add_mul]; isp; /-> ⊢ ((∫ (a : Space), r a * v a) + ∫ (a : Space), lin KK (vm z (CC n)) (gf n) a * v a) - ∫ (a : Space), r a * v a = ∫ (a : Space), lin KK (vm z (CC n)) (gf n) a * v a -/ ring
    rw [this, ip_lin (t_gf n) hv, quad_sum]; refine seq fun a ha => ?_
    --> a : ℕ;  ha : a < KK  ⊢ quad KK (fun a_1 b => CC n a_1 a * Yy n a b) z = vm z (CC n) a * ip (gf n a) v
    rw [quad_outer, Y ha]; /-> ⊢ (∑ i ∈ range KK, CC n i a * z i) * ip (gf n a) v = vm z (CC n) a * ip (gf n a) v -/ simp only [vm, mul_comm]
  have q3 : quad KK (fun a b => ∑ c ∈ range 4, ∑ i ∈ range (nl c), Yy n (il0 c+i) a*Yy n (il0 c+i) b) z = ∑ c ∈ range 4, ∑ i ∈ range (nl c), ip (gf n (il0 c+i)) v^2 := by
    simp only [quad_sum]; /-> ⊢ ∑ x ∈ range 4, ∑ a ∈ range (nl x), quad KK (fun i j => Yy n (il0 x + a) i * Yy n (il0 x + a) j) z = … -/ exact seq fun c hc => seq fun i hi => by rw [quad_outer, Y (h.2.1 c hc i hi).1, sq]
  unfold QQ; rw [quad_sub, quad_add, quad_sub, quad_mul, quad_mul, q1, q2, q3, show quad KK (RR n) z = ip r r from q_RR hG n z]
  --> ⊢ ip H (bv n 4 y) - ∑ c ∈ range 4, sc c * (ip (bv n (6 + c) y) (bv n 4 y) - ip (bv n (10 + c) y) (bv n 5 y)) - 1 / de * ip r r + 2 * (ip H v - ip r v) - ∑ c ∈ range 4, ∑ i ∈ range (nl c), ip (gf n (il0 c + i)) v ^ 2 ≤ form₁ (V1 n t) u u - mue * ip u u
  have G := sle fun c hc => gard hG hR h hn hc hv
  --> G : ∑ i ∈ range 4, 0 ≤ ∑ i ∈ range 4, ((th i * Kf v v + dl i * ip v v + ∫ (x : Space), W n i x * (v x * v x)) + ∑ i_1 ∈ range (nl i), ip (gf n (il0 i + i_1)) v ^ 2)
  have S := sle fun c hc => Sbound hE hG k n y hc hv (R := Ce t c) (by
    --> c : ℕ;  hc : c < 4  ⊢ ‖Ce t c - Cn n c‖ ^ 2 ≤ hs c
    unfold hs Cn; split_ifs with g
    --> g : c = 3  ⊢ ‖Ce t c - Ce (tn n) c‖ ^ 2 ≤ 1 / 100
    · simpa [g, nsq, Ce, cen] using ht
    --> g : ¬c = 3  ⊢ ‖Ce t c - Ce (tn n) c‖ ^ 2 ≤ 0
    · simp [Ce_still t (tn n) g])
  --> S : ∑ i ∈ range 4, ∫ (x : Space), Sr (i - 1) ‖x - Ce t i‖ * (bv n 4 y x + v x) ^ 2 ≤ ∑ i ∈ range 4, (sc i * (ip (bv n (6 + i) y) (bv n 4 y) - ip (bv n (10 + i) y) (bv n 5 y)) + (1 + 1 / kap) * 8 * cep (i - 1) * Kf v v)
  have HH {g} (hg : Trial g) : ip H g = Kf (bv n 4 y) g + ∑ c ∈ range 4, (∫ x, W n c x*(bv n 4 y x*g x)) - mue*ip (bv n 4 y) g := by
    rw [(Lp_bv hG ..).e g hg]
    --> ⊢ ip H g = (-1 / 2 * ip (bv n 5 y) g + …) - mue * ip (bv n 4 y) g
    have e (x) : H x*g x = -1/2*(bv n 5 y x*g x)+∑ c ∈ range 4, W n c x*(bv n 4 y x*g x)-mue*(bv n 4 y x*g x) := by
      simp only [H, dv_op]; simp [sum_range_succ, ho]; /-> ⊢ ((W n 0 x + W n 1 x + W n 2 x + W n 3 x + -mue) * bv n 4 y x + -1 / 2 * bv n 5 y x) * g x = -1 / 2 * (bv n 5 y x * g x) + (W n 0 x * (bv n 4 y x * g x) + W n 1 x * (bv n 4 y x * g x) + W n 2 x * (bv n 4 y x * g x) + W n 3 x * (bv n 4 y x * g x)) - mue * (bv n 4 y x * g x) -/ ring
    simp only [ip, e]; /-> ⊢ ∫ (x : Space), -1 / 2 * (bv n 5 y x * g x) + ∑ c ∈ range 4, W n c x * (bv n 4 y x * g x) - mue * (bv n 4 y x * g x) = ((-1 / 2 * ∫ (x : Space), bv n 5 y x * g x) + …) - mue * ∫ (x : Space), bv n 4 y x * g x -/ isp
  rw [HH tf, HH hv, form_Kf (w_V1 hE n t) hu hu]
  --> ⊢ (Kf (bv n 4 y) (bv n 4 y) + ∑ c ∈ range 4, ∫ (x : Space), W n c x * (bv n 4 y x * bv n 4 y x)) - mue * ip (bv n 4 y) (bv n 4 y) - … - 1 / de * ip r r + 2 * ((Kf (bv n 4 y) v + ∑ c ∈ range 4, ∫ (x : Space), W n c x * (bv n 4 y x * v x)) - mue * ip (bv n 4 y) v - ip r v) - … ≤ (Kf u u + ∫ (x : Space), V1 n t x * (u x * u x)) - mue * ip u u
  generalize bv n 4 y = f at *
  --> f : Space → ℝ;  tf : Trial f;  e : u = fun x => f x + v x
  --> q1 : … = ip H f - ∑ c ∈ range 4, sc c * (ip (bv n (6 + c) y) f - ip (bv n (10 + c) y) (bv n 5 y))
  --> S : ∑ i ∈ range 4, ∫ (x : Space), Sr (i - 1) ‖x - Ce t i‖ * (f x + v x) ^ 2 ≤ ∑ i ∈ range 4, (sc i * (ip (bv n (6 + i) y) f - ip (bv n (10 + i) y) (bv n 5 y)) + …)
  --> HH : ∀ {g : Space → ℝ}, Trial g → ip H g = (Kf f g + ∑ c ∈ range 4, ∫ (x : Space), W n c x * (f x * g x)) - mue * ip f g
  --> ⊢ (Kf f f + ∑ c ∈ range 4, ∫ (x : Space), W n c x * (f x * f x)) - mue * ip f f - ∑ c ∈ range 4, sc c * (ip (bv n (6 + c) y) f - ip (bv n (10 + c) y) (bv n 5 y)) - 1 / de * ip r r + 2 * ((Kf f v + ∑ c ∈ range 4, ∫ (x : Space), W n c x * (f x * v x)) - mue * ip f v - ip r v) - … ≤ …
  clear_value r
  have K : Kf u u = Kf f f+2*Kf f v+Kf v v := by
    have A {g} (hg : Trial g) : Kf u g = Kf f g+Kf v g := by rw [e]; /-> ⊢ Kf (fun x => f x + v x) g = Kf f g + Kf v g -/ exact form₁_add (by fun_prop) tf hv hg
    rw [A hu, Kf_comm f, Kf_comm v, A tf, A hv, Kf_comm v f]; /-> ⊢ Kf f f + Kf f v + (Kf f v + Kf v v) = Kf f f + 2 * Kf f v + Kf v v -/ ring
  have N : ip u u = ip f f+2*ip f v+ip v v := by simp only [e, ip, add_mul_self_eq, mul_assoc]; /-> ⊢ ∫ (x : Space), f x * f x + 2 * (f x * v x) + v x * v x = ((∫ (x : Space), f x * f x) + 2 * ∫ (x : Space), f x * v x) + ∫ (x : Space), v x * v x -/ isp
  have V : ∫ x, V1 n t x*(u x*u x) = ∑ c ∈ range 4, ((∫ x, W n c x*(f x*f x))+2*(∫ x, W n c x*(f x*v x))+(∫ x, W n c x*(v x*v x))-∫ x, Sr (c-1) ‖x-Ce t c‖*(f x+v x)^2) := by
    have b {c} (hc : c < 4) := (hE.2.1 (c-1) (by omega)).2.1
    --> b : ∀ {c : ℕ}, c < 4 → 0 ≤ cb (c - 1)
    simp only [V1, sum_mul]; rw [integral_finsetSum _ fun c hc => by simp only [Sr_eq (b (mem_range.1 hc))]; /-> c : ℕ;  hc : c ∈ range 4  ⊢ Integrable (fun x => (W n c x - cep (c - 1) * ga (4 * cb (c - 1)) (Ce t c) x * (1 / ‖x - Ce t c‖ ^ 2)) * (u x * u x)) volume -/ fun_prop]
    --> ⊢ ∑ i ∈ range 4, ∫ (a : Space), (W n i a - Sr (i - 1) ‖a - Ce t i‖) * (u a * u a) = …
    refine seq fun c hc => ?_
    --> c : ℕ;  hc : c < 4  ⊢ ∫ (a : Space), (W n c a - Sr (c - 1) ‖a - Ce t c‖) * (u a * u a) = … - …
    have A (a s p q : ℝ) : (a-s)*((p+q)*(p+q)) = a*(p*p)+2*(a*(p*q))+a*(q*q)-s*(p+q)^2 := by ring
    simp only [e, A, Sr_eq (b hc)]; /-> ⊢ ∫ (a : Space), W n c a * (f a * f a) + 2 * (W n c a * (f a * v a)) + W n c a * (v a * v a) - cep (c - 1) * ga (4 * cb (c - 1)) (Ce t c) a * (1 / ‖a - Ce t c‖ ^ 2) * (f a + v a) ^ 2 = … - ∫ (x : Space), cep (c - 1) * ga (4 * cb (c - 1)) (Ce t c) x * (1 / ‖x - Ce t c‖ ^ 2) * (f x + v x) ^ 2 -/ isp
  have C : 0 ≤ ∫ x, (1/de*(r x*r x)+2*(r x*v x)+de*(v x*v x)) := integral_nonneg fun x => by
    --> x : Space  ⊢ 0 x ≤ 1 / de * (r x * r x) + 2 * (r x * v x) + de * (v x * v x)
    simp only [Pi.zero_apply]; field_simp; /-> ⊢ 0 * de ≤ r x * (r x + de * 2 * v x) + de ^ 2 * v x ^ 2 -/ linarith [sq_nonneg (r x+de*v x)]
  isp_at C
  --> C : 0 ≤ ((1 / de * ∫ (a : Space), r a * r a) + 2 * ∫ (a : Space), r a * v a) + de * ∫ (a : Space), v a * v a
  have P := mul_le_mul_of_nonneg_left θ (show 0 ≤ Kf v v by rw [Kf_self hv]; unfold gradSq; /-> ⊢ 0 ≤ (∫ (x : Space), ∑ k, pd (unit k) v x ^ 2) / 2 -/ positivity)
  --> P : Kf v v * ∑ c ∈ range 4, (th c + (1 + 1 / kap) * 8 * cep (c - 1)) ≤ Kf v v * 1
  rw [K, N, V]; simp only [mue, sum_range_succ, sum_range_zero, ip] at G S P ⊢
  --> P : Kf v v * (0 + (th 0 + (1 + 1 / kap) * 8 * cep (0 - 1)) + (th 1 + (1 + 1 / kap) * 8 * cep (1 - 1)) + (th 2 + (1 + 1 / kap) * 8 * cep (2 - 1)) + (th 3 + (1 + 1 / kap) * 8 * cep (3 - 1))) ≤ Kf v v * 1
  --> ⊢ (long)
  linear_combination G+S+P+C
end HO
end
end

-- Module Er
def Er.Facts : Prop :=
  (((0 : ℝ) < (Numerics.«lam1»)) ∧ ((∀ «n» : ℕ, «n» < (7 : ℕ) → (((0 : ℝ) < (Numerics.«lam» «n»)) ∧ (((Numerics.«chl» «n») < (4 : ℕ)) ∧ ((0 : ℝ) < (Numerics.«VM» «n»))))) ∧ ((∀ «l» : ℕ, «l» < (4 : ℕ) → (∀ «j» : ℕ, «j» < (Numerics.«nre» «l») → (((7 : ℝ) / (10 : ℝ)) < … (the rest restates the numerics in Lean)
section
noncomputable section
namespace HO
open Real Finset QM Numerics
theorem HH_eq (l m r) : HH l m r = ∫ t in 0..m, t^(2*l)*exp (-(t^2*r^2)) := by
  have h := intervalIntegral.smul_integral_comp_mul_left (a := 0) (b := 1) (fun t : ℝ => t^(2*l)*exp (-(t^2*r^2))) m
  --> h : m • ∫ (x : ℝ) in 0..1, (m * x) ^ (2 * l) * rexp (-((m * x) ^ 2 * r ^ 2)) = ∫ (x : ℝ) in m * 0..m * 1, x ^ (2 * l) * rexp (-(x ^ 2 * r ^ 2))
  simp only [mul_zero, mul_one, smul_eq_mul] at h
  --> h : m * … = ∫ (x : ℝ) in 0..m, …
  rw [← h, HH, boys, ← intervalIntegral.integral_const_mul, ← intervalIntegral.integral_const_mul]
  --> ⊢ ∫ (x : ℝ) in 0..1, m ^ (2 * l + 1) * (x ^ (2 * l) * rexp (-(m ^ 2 * r ^ 2) * x ^ 2)) = ∫ (x : ℝ) in 0..1, m * ((m * x) ^ (2 * l) * rexp (-((m * x) ^ 2 * r ^ 2)))
  congr 1; ext t; /-> t : ℝ  ⊢ m ^ (2 * l + 1) * (t ^ (2 * l) * rexp (-(m ^ 2 * r ^ 2) * t ^ 2)) = m * ((m * t) ^ (2 * l) * rexp (-((m * t) ^ 2 * r ^ 2))) -/ ring_nf
theorem HH_le (l) {w v r s : ℝ} (h : 0 < w) (a : w ≤ v) (z : 0 ≤ r) (b : r ≤ s) : HH l (1/√v) s ≤ HH l (1/√w) r := by
  trans HH l (1/√v) r
  --> ⊢ HH l (1 / √v) s ≤ HH l (1 / √v) r
  · unfold HH; gcongr _ * ?_; apply boys_antitone; /-> ⊢ (1 / √v) ^ 2 * r ^ 2 ≤ (1 / √v) ^ 2 * s ^ 2 -/ gcongr
  --> ⊢ HH l (1 / √v) r ≤ HH l (1 / √w) r
  rw [HH_eq, HH_eq]
  --> ⊢ ∫ (t : ℝ) in 0..1 / √v, t ^ (2 * l) * rexp (-(t ^ 2 * r ^ 2)) ≤ ∫ (t : ℝ) in 0..1 / √w, t ^ (2 * l) * rexp (-(t ^ 2 * r ^ 2))
  exact intervalIntegral.integral_mono_interval le_rfl (by positivity) (by gcongr) (.of_forall fun t => by simp only [Pi.zero_apply, pow_mul]; positivity) (Continuous.intervalIntegrable (by fun_prop) _ _)
def FF (n : ℕ) (w r : ℝ) := ∑ j ∈ range 7, ff n j * HH (chl n) (1/√(w+VM j)) r
def RF (a l : ℕ) (r : ℝ) := ∑ j ∈ range (nre l), rc a j * exp (-rex l j*r^2)
theorem esum {n : ℕ} {x m e : ℕ → ℝ} (h : ∀ j < n, |x j-m j| ≤ e j) : |∑ j ∈ range n, x j - ∑ j ∈ range n, m j| ≤ ∑ j ∈ range n, e j := by
  rw [← sum_sub_distrib]; exact (abs_sum_le_sum_abs _ _).trans (sle h)
theorem eat {c x a b : ℝ} (h : a ≤ x ∧ x ≤ b) : |c*x-c*((a+b)/2)| ≤ |c| * ((b-a)/2) := by
  rw [← mul_sub, abs_mul]; gcongr _ * ?_; rw [abs_le]; /-> ⊢ -((b - a) / 2) ≤ x - (a + b) / 2 ∧ x - (a + b) / 2 ≤ (b - a) / 2 -/ constructor <;> linarith [h.1, h.2]
theorem emul {x y a b e f : ℝ} (h : |x-a| ≤ e) (g : |y-b| ≤ f) : |x*y-a*b| ≤ mrad a e b f := by
  rw [show x*y-a*b = a*(y-b)+(x-a)*(b+(y-b)) by ring, mrad]
  --> ⊢ |a * (y - b) + (x - a) * (b + (y - b))| ≤ |a| * f + e * (|b| + f)
  have := (abs_nonneg _).trans h
  --> this : 0 ≤ e
  grw [abs_add_le, abs_mul, abs_mul, abs_add_le, h, g]
theorem esq {x y a b e f : ℝ} (h : |x-a| ≤ e) (g : |y-b| ≤ f) : (x-y)^2 ≤ dsq a e b f := by
  rw [abs_le] at h g
  --> h : -e ≤ x - a ∧ x - a ≤ e;  g : -f ≤ y - b ∧ y - b ≤ f
  apply sq_le_sq' <;> linarith [h.1, h.2, g.1, g.2, le_abs_self (a-b), neg_abs_le (a-b)]
def Maj (r : ℝ) := m0*exp (-1.4*r^2) + ∑ j ∈ range 21, mc j*exp (-(ma j+1.4)*r^2)
theorem err_le (hE : En.Facts) (h : Er.Facts) {w r} (z : 0 ≤ r) (w1 : wp 1 ≤ w) (w2 : w ≤ wk 0 r) (w3 : r ≤ 1.37 → w = wk 0 r) :
    lam1*(∑ n ∈ range 7, FF n w r*(r^(2*chl n)*RF (2+n) (chl n) r) - RF 1 0 r)^2 +
    ∑ n ∈ range 7, lam n*(FF n w r*(r^chl n*RF 0 0 r) - r^chl n*RF (9+n) (chl n) r)^2 ≤ Maj r := by
  obtain ⟨i, hi, I⟩ := cover 50000 z
  --> i : ℕ;  hi : i < 50000 + 1;  I : In (msh 50000 i) (msh 50000 (i + 1)) r
  change In (me2 i) (me2 (i+1)) r at I
  obtain ⟨l1, a, b, c⟩ := h.1
  --> l1 : 0 < lam1;  a : ∀ n < 7, 0 < lam n ∧ chl n < 4 ∧ 0 < VM n
  --> b : ∀ l < 4, ∀ j < nre l, 7 / 10 < rex l j;  c : ∀ j < 21, 0 < ma j
  have w0 := hE.1.1
  --> w0 : 0 < wp 1
  have F (n) : |FF n w r - Fm i n| ≤ Fr i n := esum fun j hj => eat (by
    --> n j : ℕ;  hj : j < 7
    --> ⊢ Hlo i (chl n) j ≤ HH (chl n) (1 / √(w + VM j)) r ∧ HH (chl n) (1 / √(w + VM j)) r ≤ Hhi i (chl n) j
    have v := (a j hj).2.2
    --> v : 0 < VM j
    unfold Hlo Hhi; constructor <;> split_ifs with g
    --> g : me2 i < me2 (i + 1)
    --> ⊢ HH (chl n) (1 / √(wk 0 (me2 (i + 1)) + VM j)) (me2 (i + 1)) ≤ HH (chl n) (1 / √(w + VM j)) r
    · exact HH_le _ (by linarith) (by linarith [wk_mono hE 0 z (I.u g)]) z (I.u g)
    --> g : ¬me2 i < me2 (i + 1)  ⊢ 0 ≤ HH (chl n) (1 / √(w + VM j)) r
    · exact mul_nonneg (by positivity) (boys_nonneg _ _)
    --> g : me2 i < me2 (i + 1) ∧ me2 (i + 1) ≤ 1.37
    --> ⊢ HH (chl n) (1 / √(w + VM j)) r ≤ HH (chl n) (1 / √(wk 0 (me2 i) + VM j)) (me2 i)
    · exact HH_le _ (by linarith [wk_pos hE 0 I.z]) (by linarith [wk_mono hE 0 I.z I.l, w3 ((I.u g.1).trans g.2)]) I.z I.l
    --> g : ¬(me2 i < me2 (i + 1) ∧ me2 (i + 1) ≤ 1.37)
    --> ⊢ HH (chl n) (1 / √(w + VM j)) r ≤ HH (chl n) (1 / √(wp 1 + VM j)) (me2 i)
    · exact HH_le _ (by linarith) (by linarith) I.z I.l)
  obtain ⟨E, hE⟩ : ∃ E, E = exp (7/10*r^2) := ⟨_, rfl⟩
  have R (a k) {l} (hl : l < 4) : |E*(r^k*RF a l r) - Rm i a l k| ≤ Rr i a l k := by
    rw [RF, mul_sum, mul_sum]; refine esum fun j hj => ?_
    --> j : ℕ;  hj : j < nre l
    --> ⊢ |E * (r ^ k * (rc a j * rexp (-rex l j * r ^ 2))) - rc a j * ((glo (rex l j - 7 / 10) k (me2 i) (me2 (i + 1)) + ghi (rex l j - 7 / 10) k (me2 i) (me2 (i + 1))) / 2)| ≤ |rc a j| * ((ghi (rex l j - 7 / 10) k (me2 i) (me2 (i + 1)) - glo (rex l j - 7 / 10) k (me2 i) (me2 (i + 1))) / 2)
    convert eat (c := rc a j) (I.g (sub_pos.2 (b l hl j hj)) k) using 3
    --> ⊢ E * (r ^ k * (rc a j * rexp (-rex l j * r ^ 2))) = rc a j * (r ^ k * rexp (-(rex l j - 7 / 10) * r ^ 2))
    rw [hE, neg_sub, sub_mul, sub_eq_add_neg, exp_add, neg_mul]; /-> ⊢ rexp (7 / 10 * r ^ 2) * (r ^ k * (rc a j * rexp (-(rex l j * r ^ 2)))) = rc a j * (r ^ k * (rexp (7 / 10 * r ^ 2) * rexp (-(rex l j * r ^ 2)))) -/ ring
  have A := mul_le_mul_of_nonneg_left (esq (esum fun n hn => emul (F n) (R (2+n) (2*chl n) (a n hn).2.1)) (R 1 0 (l := 0) (by omega))) l1.le
  --> A : lam1 * (∑ j ∈ range 7, FF j w r * (E * (r ^ (2 * chl j) * RF (2 + j) (chl j) r)) - E * (r ^ 0 * RF 1 0 r)) ^ 2 ≤ lam1 * dsq (∑ j ∈ range 7, Fm i j * Rm i (2 + j) (chl j) (2 * chl j)) (∑ j ∈ range 7, mrad (Fm i j) (Fr i j) (Rm i (2 + j) (chl j) (2 * chl j)) (Rr i (2 + j) (chl j) (2 * chl j))) (Rm i 1 0 0) (Rr i 1 0 0)
  have B := sle fun n hn => mul_le_mul_of_nonneg_left (esq (emul (F n) (R 0 (chl n) (l := 0) (by omega))) (R (9+n) (chl n) (a n hn).2.1)) (a n hn).1.le
  --> B : ∑ i ∈ range 7, lam i * (FF i w r * (E * (r ^ chl i * RF 0 0 r)) - E * (r ^ chl i * RF (9 + i) (chl i) r)) ^ 2 ≤ ∑ i_1 ∈ range 7, lam i_1 * dsq (Fm i i_1 * Rm i 0 0 (chl i_1)) (mrad (Fm i i_1) (Fr i i_1) (Rm i 0 0 (chl i_1)) (Rr i 0 0 (chl i_1))) (Rm i (9 + i_1) (chl i_1) (chl i_1)) (Rr i (9 + i_1) (chl i_1) (chl i_1))
  have C := sle fun j hj => I.up (c j hj) (-mc j)
  --> C : ∑ i ∈ range 21, -mc i * rexp (-ma i * r ^ 2) ≤ ∑ i_1 ∈ range 21, gup (-mc i_1) (ma i_1) (me2 i) (me2 (i + 1))
  have D := (add_le_add (add_le_add A B) C).trans (h.2.1 i hi)
  --> D : lam1 * (∑ j ∈ range 7, FF j w r * (E * (r ^ (2 * chl j) * RF (2 + j) (chl j) r)) - E * (r ^ 0 * RF 1 0 r)) ^ 2 + ∑ i ∈ range 7, lam i * (FF i w r * (E * (r ^ chl i * RF 0 0 r)) - E * (r ^ chl i * RF (9 + i) (chl i) r)) ^ 2 + ∑ i ∈ range 21, -mc i * rexp (-ma i * r ^ 2) ≤ m0
  have e (x) : E^2*exp x = exp (1.4*r^2+x) := by rw [hE, sq, ← exp_add, ← exp_add]; congr 1; /-> ⊢ 7 / 10 * r ^ 2 + 7 / 10 * r ^ 2 + x = 1.4 * r ^ 2 + x -/ ring
  have M : E^2*Maj r = m0 + ∑ j ∈ range 21, mc j*exp (-ma j*r^2) := by
    simp only [Maj, mul_add, mul_sum, mul_left_comm (E^2), e]; congr 1
    --> ⊢ m0 * rexp (1.4 * r ^ 2 + -1.4 * r ^ 2) = m0
    · simp
    --> ⊢ ∑ x ∈ range 21, mc x * rexp (1.4 * r ^ 2 + -(ma x + 1.4) * r ^ 2) = …
    · exact seq fun j _ => by ring_nf
  refine le_of_mul_le_mul_left (a := E^2) ?_ (by rw [hE]; /-> ⊢ 0 < rexp (7 / 10 * r ^ 2) ^ 2 -/ positivity)
  --> ⊢ E ^ 2 * (… + …) ≤ E ^ 2 * Maj r
  rw [M]
  --> ⊢ … ≤ m0 + ∑ j ∈ range 21, mc j * rexp (-ma j * r ^ 2)
  simp only [mul_left_comm (FF _ _ _) E, ← mul_sum, ← mul_sub E, mul_pow, mul_left_comm (lam _) (E^2), pow_zero, one_mul, neg_mul, sum_neg_distrib] at D
  --> D : lam1 * (E ^ 2 * (∑ i ∈ range 7, FF i w r * (r ^ (2 * chl i) * RF (2 + i) (chl i) r) - RF 1 0 r) ^ 2) + E ^ 2 * ∑ i ∈ range 7, lam i * (FF i w r * (r ^ chl i * RF 0 0 r) - r ^ chl i * RF (9 + i) (chl i) r) ^ 2 + -∑ x ∈ range 21, mc x * rexp (-(ma x * r ^ 2)) ≤ m0
  simp only [neg_mul]; /-> ⊢ … ≤ m0 + ∑ x ∈ range 21, mc x * rexp (-(ma x * r ^ 2)) -/ linarith
theorem Maj_int (h : Er.Facts) (C : Space) : Integrable (fun x => Maj ‖x-C‖) ∧ ∫ x, Maj ‖x-C‖ = EC := by
  have I {a : ℝ} (ha : 0 < a) (c : ℝ) : Integrable fun x : Space => c*exp (-a*‖x-C‖^2) := (Trial.gaussian (Proper.id.sub_const C) ha).integrable.const_mul c
  have J (a : ℝ) : ∫ x : Space, exp (-a*‖x-C‖^2) = √(π/a)^3 := by
    rw [integral_sub_right_eq_self (fun x : Space => exp (-a*‖x‖^2))]
    --> ⊢ ∫ (x : Space), rexp (-a * ‖x‖ ^ 2) ∂volume = √(π / a) ^ 3
    simp only [HermiteGaussian.exp_norm_sq]
    --> ⊢ ∫ (x : Space), ∏ x_1, rexp (-a * x.ofLp x_1 ^ 2) ∂volume = √(π / a) ^ 3
    rw [HermiteGaussian.integral_prod_coord (fun _ x => exp (-a*x^2))]; simp only [integral_gaussian]; /-> ⊢ ∏ x, √(π / a) = √(π / a) ^ 3 -/ simp
  have A := I (a := 1.4) (by norm_num) m0
  --> A : Integrable (fun x => m0 * rexp (-1.4 * ‖x - C‖ ^ 2)) volume
  have B (j) (hj : j ∈ range 21) := I (a := ma j+1.4) (by linarith [h.1.2.2.2 j (mem_range.1 hj)]) (mc j)
  --> B : ∀ j ∈ range 21, Integrable (fun x => mc j * rexp (-(ma j + 1.4) * ‖x - C‖ ^ 2)) volume
  refine ⟨A.add (integrable_finsetSum _ B), ?_⟩
  --> ⊢ ∫ (x : Space), Maj ‖x - C‖ = EC
  unfold Maj EC; rw [integral_add A (integrable_finsetSum _ B), integral_finsetSum _ B]; /-> ⊢ (∫ (a : Space), m0 * rexp (-1.4 * ‖a - C‖ ^ 2)) + ∑ i ∈ range 21, ∫ (a : Space), mc i * rexp (-(ma i + 1.4) * ‖a - C‖ ^ 2) = m0 * √(π / 1.4) ^ 3 + ∑ j ∈ range 21, mc j * √(π / (ma j + 1.4)) ^ 3 -/ simp only [integral_const_mul, J]
end HO
end
end

-- Module Cl
def Cl.Facts : Prop :=
  (Numerics.psd (98 : ℕ) fun «a» «b» : ℕ => ((if («a» = «b») then ((1 : ℝ) / (Numerics.«om» (Numerics.«chl» ((«a» / (7 : ℕ)) % (7 : ℕ))) («a» % (7 : ℕ)))) else (0 : ℝ)) - (Numerics.«MG» ((«a» / (7 : ℕ)) / (7 : ℕ)) ((«a» / (7 : ℕ)) % (7 : ℕ)) («a» % (7 : ℕ)) ((«b» / (7 : ℕ)) / (7 : ℕ)) ((«b» / (7 : ℕ)) % (7 : ℕ)) («b» % (7 : ℕ))))) ∧
  True
section
noncomputable section
namespace HO
open Real Finset QM Numerics
def Yh (l m : ℕ) (X : Space) := ∑ u ∈ range 3, yc l m u*∏ k : Fin 3, X k^yk l m u k
theorem om_pos {l} (hl : l < 4) {m} (hm : m < 7) : 0 < om l m := by interval_cases l <;> interval_cases m <;> norm_num [om]
theorem Yh0 (X) : Yh 0 0 X = 1 := by simp [Yh, sum_range_succ, yc, yk, ykk]
theorem Yh_sq {l} (hl : l < 4) (X) : ∑ m ∈ range 7, om l m*Yh l m X^2 = ‖X‖^(2*l) := by
  rw [pow_mul, nsq]
  --> ⊢ ∑ m ∈ range 7, om l m * Yh l m X ^ 2 = (X.ofLp 0 ^ 2 + X.ofLp 1 ^ 2 + X.ofLp 2 ^ 2) ^ l
  interval_cases l <;> simp [Yh, sum_range_succ, Fin.prod_univ_three, om, yc, yk, ykk] <;> ring
theorem Yh_c {l m} (hl : l < 4) (hm : m < 7) (p X) : ∑ u ∈ range 3, yc l m u*((-1)^(yk l m u 0+yk l m u 1+yk l m u 2)*hermiteCoulomb 0 p (fun k => yk l m u k) X) = (2*p)^l*boys l (p*‖X‖^2)*Yh l m X := by
  have e (u) : (fun k : Fin 3 => yk l m u k) = ![yk l m u 0, yk l m u 1, yk l m u 2] := by ext k; /-> k : Fin 3  ⊢ yk l m u ↑k = ![yk l m u 0, yk l m u 1, yk l m u 2] k -/ fin_cases k <;> rfl
  simp only [e, nsq]; clear e
  --> ⊢ ∑ x ∈ range 3, yc l m x * ((-1) ^ (yk l m x 0 + yk l m x 1 + yk l m x 2) * hermiteCoulomb 0 p ![yk l m x 0, yk l m x 1, yk l m x 2] X) = (2 * p) ^ l * boys l (p * (X.ofLp 0 ^ 2 + X.ofLp 1 ^ 2 + X.ofLp 2 ^ 2)) * Yh l m X
  interval_cases l <;> interval_cases m <;> simp [Yh, sum_range_succ, Fin.prod_univ_three, yc, yk, ykk, hermiteCoulomb_succ_x, hermiteCoulomb_succ_y, hermiteCoulomb_succ_z, hermiteCoulomb_zero] <;> ring
abbrev JJ := ℝ × (Fin 3 → ℕ) × Space
def den (a : JJ) (x : Space) := if 0 < a.1 then √(1/a.1/π)^3*hermiteGauss (1/a.1) a.2.1 (a.2.2-x) else 0
theorem r_den (a) : Rapid (den a) := by
  unfold den; split_ifs with h
  --> h : 0 < a.1  ⊢ Rapid fun x => √(1 / a.1 / π) ^ 3 * hermiteGauss (1 / a.1) a.2.1 (a.2.2 - x)
  · have : 0 < 1/a.1 := by positivity
    fun_prop (disch := assumption)
  --> h : ¬0 < a.1  ⊢ Rapid fun x => 0
  · exact Rapid.zero
def BB : (JJ →₀ ℝ) →ₗ[ℝ] (JJ →₀ ℝ) →ₗ[ℝ] ℝ := Finsupp.linearCombination ℝ fun a => Finsupp.linearCombination ℝ fun b => ∫ x, ∫ y, den a x*den b y/‖x-y‖
theorem BB_ap (u v) : BB u v = ∑ a ∈ u.support, ∑ b ∈ v.support, u a*(∫ x, ∫ y, den a x*den b y/‖x-y‖)*v b := by
  simp [BB, Finsupp.linearCombination_apply, Finsupp.sum, mul_sum, mul_comm (v _), mul_assoc]
theorem BB_nn (u) : 0 ≤ BB u u := by rw [BB_ap]; /-> ⊢ 0 ≤ ∑ a ∈ u.support, ∑ b ∈ u.support, (u a * ∫ (x : Space) (y : Space), den a x * den b y / ‖x - y‖) * u b -/ exact (posKernel_coulomb r_den).sum_nonneg _ _ id
theorem BB_comm (u v) : BB u v = BB v u := by
  rw [BB_ap, BB_ap, sum_comm]; refine sum_congr rfl fun a _ => sum_congr rfl fun b _ => ?_
  --> a : JJ;  x✝¹ : a ∈ v.support;  b : JJ;  x✝ : b ∈ u.support
  --> ⊢ (u b * ∫ (x : Space) (y : Space), den b x * den a y / ‖x - y‖) * v a = (v a * ∫ (x : Space) (y : Space), den a x * den b y / ‖x - y‖) * u b
  rw [(posKernel_coulomb r_den).symm a b]; /-> ⊢ … = (v a * ∫ (x : Space) (y : Space), den b x * den a y / ‖x - y‖) * u b -/ ring
def cl (s : ℝ) (l : Fin 3 → ℕ) (P : Space) : JJ →₀ ℝ := Finsupp.single (s, l, P) 1
theorem BB_cl {s v} (hs : 0 < s) (hv : 0 < v) (l m P Q) : BB (cl s l P) (cl v m Q) = 2*(1/√(s+v))/√π*((-1)^(m 0+m 1+m 2)*hermiteCoulomb 0 ((1/√(s+v))^2) (l+m) (P-Q)) := by
  simp only [BB, cl, Finsupp.linearCombination_single, one_smul, den, if_pos hs, if_pos hv]
  --> ⊢ ∫ (x : Space) (y : Space), √(1 / s / π) ^ 3 * hermiteGauss (1 / s) l (P - x) * (√(1 / v / π) ^ 3 * hermiteGauss (1 / v) m (Q - y)) / ‖x - y‖ = …
  have r (a b c d e : ℝ) : a*b*(c*d)/e = a*c*(b*d/e) := by ring
  simp only [r, integral_const_mul]
  --> ⊢ √(1 / s / π) ^ 3 * √(1 / v / π) ^ 3 * ∫ (a : Space) (a_1 : Space), hermiteGauss (1 / s) l (P - a) * hermiteGauss (1 / v) m (Q - a_1) / ‖a - a_1‖ = …
  rw [hermiteGauss_repulsion (by positivity) (by positivity), ← mul_assoc]; congr 1
  --> ⊢ √(1 / s / π) ^ 3 * √(1 / v / π) ^ 3 * (2 * π ^ 2 * √(π / (1 / s + 1 / v)) / (1 / s * (1 / v))) = 2 * (1 / √(s + v)) / √π
  · rw [← sq_eq_sq₀ (by positivity) (by positivity)]
    --> ⊢ (√(1 / s / π) ^ 3 * √(1 / v / π) ^ 3 * …) ^ 2 = (2 * (1 / √(s + v)) / √π) ^ 2
    simp (disch := positivity) only [mul_pow, div_pow, pow_right_comm _ 3 2, sq_sqrt]; field_simp; /-> ⊢ s + v = v + s -/ ring
  --> ⊢ (-1) ^ (m 0 + m 1 + m 2) * hermiteCoulomb 0 (1 / s * (1 / v) / (1 / s + 1 / v)) (l + m) (P - Q) = (-1) ^ (m 0 + m 1 + m 2) * …
  · congr 2; rw [div_pow, sq_sqrt (by positivity)]; field_simp; ring
theorem BB_0 {s v} (hs : 0 < s) (hv : 0 < v) (P Q) : BB (cl s 0 P) (cl v 0 Q) = softCoulomb (1/√(s+v)) ‖P-Q‖ := by
  rw [BB_cl hs hv, show (0+0 : Fin 3 → ℕ) = ![0,0,0] by ext k; fin_cases k <;> rfl, hermiteCoulomb_zero, softCoulomb_eq_boys, nsq]; /-> ⊢ 2 * (1 / √(s + v)) / √π * ((-1) ^ (0 0 + 0 1 + 0 2) * ((-2 * (1 / √(s + v)) ^ 2) ^ 0 * boys 0 ((1 / √(s + v)) ^ 2 * ((P - Q).ofLp 0 ^ 2 + (P - Q).ofLp 1 ^ 2 + (P - Q).ofLp 2 ^ 2)))) = 2 * (1 / √(s + v)) / √π * boys 0 ((1 / √(s + v)) ^ 2 * ((P - Q).ofLp 0 ^ 2 + (P - Q).ofLp 1 ^ 2 + (P - Q).ofLp 2 ^ 2)) -/ simp
theorem BB_self {s} (hs : 0 < s) (P) : BB (cl s 0 P) (cl s 0 P) = 2*se s := by
  rw [BB_0 hs hs, sub_self, norm_zero, softCoulomb_zero, se, show 2*π*s = π*(s+s) by ring, sqrt_mul pi_pos.le]; /-> ⊢ 2 * (1 / √(s + s)) / √π = 2 * (1 / (√π * √(s + s))) -/ ring
theorem BB_cs (u v) : 2*BB u v ≤ BB u u+BB v v := by
  have := BB_nn (u-v); simp only [map_sub, LinearMap.sub_apply, BB_comm v u] at this; /-> this : 0 ≤ (BB u) u - (BB u) v - ((BB u) v - (BB v) v) -/ linarith
def ww (x : Space) := min (wk 0 ‖x-Ce 0 0‖) (wk 0 ‖x-Ce 0 1‖)
theorem ww_lo (h : En.Facts) (x) : wp 1 ≤ ww x := le_min (wk_lo h _ (norm_nonneg _)) (wk_lo h _ (norm_nonneg _))
theorem ww_pos (h : En.Facts) (x) : 0 < ww x := h.1.1.trans_le (ww_lo h x)
theorem ww_le (x) {c} (hc : c < 2) : ww x ≤ wk 0 ‖x-Ce 0 c‖ := by interval_cases c <;> simp [ww]
theorem far (x : Space) : 2.74 ≤ ‖x-Ce 0 0‖+‖x-Ce 0 1‖ := by
  rw [norm_sub_rev x]; refine le_trans ?_ (norm_sub_le_norm_sub_add_norm_sub ..)
  --> ⊢ 2.74 ≤ ‖Ce 0 0 - Ce 0 1‖
  refine le_of_sq_le_sq ?_ (norm_nonneg _); rw [← d2_eq]; /-> ⊢ 2.74 ^ 2 ≤ d2 0 0 1 -/ norm_num [d2, sum_range_succ, cen]
theorem ww_eq (h : En.Facts) (x) {c} (hc : c < 2) (g : ‖x-Ce 0 c‖ ≤ 1.37) : ww x = wk 0 ‖x-Ce 0 c‖ := by
  have := far x
  --> this : 2.74 ≤ ‖x - Ce 0 0‖ + ‖x - Ce 0 1‖
  interval_cases c
  --> hc : 0 < 2;  g : ‖x - Ce 0 0‖ ≤ 1.37  ⊢ ww x = wk 0 ‖x - Ce 0 0‖
  · exact min_eq_left (wk_mono h _ (norm_nonneg _) (by linarith))
  --> hc : 1 < 2;  g : ‖x - Ce 0 1‖ ≤ 1.37  ⊢ ww x = wk 0 ‖x - Ce 0 1‖
  · exact min_eq_right (wk_mono h _ (norm_nonneg _) (by linarith))
def ec (x : Space) := cl (ww x) 0 x
def md (c n m : ℕ) := ∑ j ∈ range 7, ∑ u ∈ range 3, (fc n j*yc (chl n) m u) • cl (VM j) (fun k => yk (chl n) m u k) (Ce 0 c)
def fm (c n m : ℕ) (x : Space) := FF n (ww x) ‖x-Ce 0 c‖*Yh (chl n) m (x-Ce 0 c)
theorem fm_eq (hE : En.Facts) (h : Er.Facts) (c) {n m} (hn : n < 7) (hm : m < 7) (x) : BB (ec x) (md c n m) = fm c n m x := by
  simp only [md, map_sum, map_smul, smul_eq_mul, fm, FF, sum_mul]; refine seq fun j hj => ?_
  --> j : ℕ;  hj : j < 7
  --> ⊢ ∑ x_1 ∈ range 3, fc n j * yc (chl n) m x_1 * (BB (ec x)) (cl (VM j) (fun k => yk (chl n) m x_1 ↑k) (Ce 0 c)) = ff n j * HH (chl n) (1 / √(ww x + VM j)) ‖x - Ce 0 c‖ * Yh (chl n) m (x - Ce 0 c)
  have r (a b c : ℝ) : fc n j*a*(b*c) = fc n j*b*(a*c) := by ring
  simp only [ec, BB_cl (ww_pos hE x) (h.1.2.1 j hj).2.2, zero_add]
  --> ⊢ ∑ x_1 ∈ range 3, fc n j * yc (chl n) m x_1 * (2 * (1 / √(ww x + VM j)) / √π * ((-1) ^ (yk (chl n) m x_1 ↑0 + yk (chl n) m x_1 ↑1 + yk (chl n) m x_1 ↑2) * hermiteCoulomb 0 ((1 / √(ww x + VM j)) ^ 2) (fun k => yk (chl n) m x_1 ↑k) (x - Ce 0 c))) = …
  rw [seq fun u _ => r (yc _ _ u) _ _]
  --> ⊢ ∑ i ∈ range 3, fc n j * (2 * (1 / √(ww x + VM j)) / √π) * (yc (chl n) m i * ((-1) ^ (yk (chl n) m i ↑0 + yk (chl n) m i ↑1 + yk (chl n) m i ↑2) * hermiteCoulomb 0 ((1 / √(ww x + VM j)) ^ 2) (fun k => yk (chl n) m i ↑k) (x - Ce 0 c))) = …
  simp only [ ← mul_sum, Fin.val_zero, Fin.val_one, Fin.val_two]
  --> ⊢ … * ∑ i ∈ range 3, yc (chl n) m i * ((-1) ^ (yk (chl n) m i 0 + yk (chl n) m i 1 + yk (chl n) m i 2) * …) = …
  rw [Yh_c (h.1.2.1 n hn).2.1 hm, ff, HH]; generalize 1/√(ww x+VM j) = μ; push_cast; /-> μ : ℝ  ⊢ fc n j * (2 * μ / √π) * ((2 * μ ^ 2) ^ chl n * boys (chl n) (μ ^ 2 * ‖x - Ce 0 c‖ ^ 2) * Yh (chl n) m (x - Ce 0 c)) = fc n j * (2 / √π * 2 ^ chl n) * (μ ^ (2 * chl n + 1) * boys (chl n) (μ ^ 2 * ‖x - Ce 0 c‖ ^ 2)) * Yh (chl n) m (x - Ce 0 c) -/ ring
theorem fm_meas (c n m) : Measurable (fm c n m) := by
  have b (l) := (boys_antitone l).measurable
  --> b : ∀ (l : ℕ), Measurable (boys l)
  have : Measurable ww := by unfold ww wk wraw; simp only [if_true]; /-> ⊢ Measurable fun x => min (min (wp 0) (wp 1 + wp 2 * ‖x - Ce 0 0‖ ^ 2 + ∑ j ∈ range 4, wcf j * (‖x - Ce 0 0‖ ^ 2 / (‖x - Ce 0 0‖ ^ 2 + WS j)) ^ 2)) (min (wp 0) (wp 1 + wp 2 * ‖x - Ce 0 1‖ ^ 2 + ∑ j ∈ range 4, wcf j * (‖x - Ce 0 1‖ ^ 2 / (‖x - Ce 0 1‖ ^ 2 + WS j)) ^ 2)) -/ fun_prop
  unfold fm FF HH Yh; generalize Ce 0 c = C; /-> C : Space  ⊢ Measurable fun x => (∑ j ∈ range 7, ff n j * ((1 / √(ww x + VM j)) ^ (2 * chl n + 1) * boys (chl n) ((1 / √(ww x + VM j)) ^ 2 * ‖x - C‖ ^ 2))) * ∑ u ∈ range 3, yc (chl n) m u * ∏ k, (x - C).ofLp k ^ yk (chl n) m u ↑k -/ fun_prop
theorem fm_bd (hE : En.Facts) (h : Er.Facts) (c) {n m} (hn : n < 7) (hm : m < 7) : ∃ C, ∀ x, |fm c n m x| ≤ C := by
  refine ⟨se (wp 1)+BB (md c n m) (md c n m)/2, fun x => ?_⟩
  --> x : Space  ⊢ |fm c n m x| ≤ se (wp 1) + (BB (md c n m)) (md c n m) / 2
  have a := BB_cs (ec x) (md c n m)
  --> a : 2 * (BB (ec x)) (md c n m) ≤ (BB (ec x)) (ec x) + (BB (md c n m)) (md c n m)
  have b := BB_cs (ec x) (-md c n m)
  --> b : 2 * (BB (ec x)) (-md c n m) ≤ (BB (ec x)) (ec x) + (BB (-md c n m)) (-md c n m)
  simp only [map_neg, LinearMap.neg_apply] at b
  --> b : 2 * -(BB (ec x)) (md c n m) ≤ (BB (ec x)) (ec x) + - -(BB (md c n m)) (md c n m)
  have : BB (ec x) (ec x) ≤ 2*se (wp 1) := by
    rw [ec, BB_self (ww_pos hE x), se, se]; have := hE.1.1; gcongr; /-> this : 0 < wp 1  ⊢ wp 1 ≤ ww x -/ exact ww_lo hE x
  rw [← fm_eq hE h c hn hm, abs_le]; /-> ⊢ -(se (wp 1) + (BB (md c n m)) (md c n m) / 2) ≤ (BB (ec x)) (md c n m) ∧ (BB (ec x)) (md c n m) ≤ … -/ constructor <;> linarith
theorem MG_eq (h : Er.Facts) (c n m e k o) : MG c n m e k o = BB (md c n m) (md e k o) := by
  rw [md]; simp only [MG, guard_mul, map_sum, map_smul, LinearMap.sum_apply, LinearMap.smul_apply, smul_eq_mul]
  refine seq fun i hi => seq fun u _ => ?_; congr 1
  --> i : ℕ;  hi : i < 7;  u : ℕ;  x✝ : u < 3  ⊢ (long)
  simp only [md, map_sum, map_smul, smul_eq_mul]; refine seq fun j hj => seq fun v _ => ?_
  --> j : ℕ;  hj : j < 7;  v : ℕ;  x✝ : v < 3  ⊢ (long)
  rw [BB_cl (h.1.2.1 i hi).2.2 (h.1.2.1 j hj).2.2, hermiteCoulomb_eq]; rfl
def rf (t : ℝ) := ∑ c ∈ range 4, ∑ j ∈ range (nq (rk c)), cq (rk c) j • cl (cv (rk c) j) 0 (Ce t c)
theorem qv (h : En.Facts) {c j} (hc : c < 4) (hj : j < nq (rk c)) : 0 ≤ cq (rk c) j ∧ 0 < cv (rk c) j :=
  (h.2.1 _ (by unfold rk; split_ifs <;> omega)).2.2.2.1 j hj
theorem rf_eq (h : En.Facts) (t) : BB (rf t) (rf t) = Eref t := by
  nth_rw 1 [rf]; simp only [map_sum, map_smul, LinearMap.sum_apply, LinearMap.smul_apply, smul_eq_mul]
  --> ⊢ ∑ x ∈ range 4, ∑ x_1 ∈ range (nq (rk x)), cq (rk x) x_1 * (BB (cl (cv (rk x) x_1) 0 (Ce t x))) (rf t) = Eref t
  refine seq fun c hc => seq fun i hi => ?_; congr 1
  --> c : ℕ;  hc : c < 4;  i : ℕ;  hi : i < nq (rk c)
  --> ⊢ (BB (cl (cv (rk c) i) 0 (Ce t c))) (rf t) = ∑ e ∈ range 4, ∑ j ∈ range (nq (rk e)), cq (rk e) j * sft (cv (rk c) i + cv (rk e) j) (d2 t c e)
  simp only [rf, map_sum, map_smul, smul_eq_mul]; refine seq fun e he => seq fun j hj => ?_
  --> e : ℕ;  he : e < 4;  j : ℕ;  hj : j < nq (rk e)
  --> ⊢ cq (rk e) j * (BB (cl (cv (rk c) i) 0 (Ce t c))) (cl (cv (rk e) j) 0 (Ce t e)) = …
  rw [BB_0 (qv h hc hi).2 (qv h he hj).2, softCoulomb_eq_boys, d2_eq, sft]
theorem rep_le (h : En.Facts) (t x) : ∑ c ∈ range 4, Rep (rk c) ‖x-Ce t c‖ - se (wp 0) ≤ BB (ec x) (rf t) - BB (ec x) (ec x)/2 := by
  have w := ww_pos h x
  --> w : 0 < ww x
  have e0 := Ce_still t 0 (c := 0) (by omega)
  --> e0 : Ce t 0 = Ce 0 0
  have e1 := Ce_still t 0 (c := 1) (by omega)
  --> e1 : Ce t 1 = Ce 0 1
  have A : ∑ c ∈ range 4, ∑ j ∈ range (nq (rk c)), cq (rk c) j*softCoulomb (1/√(wk (rk c) ‖x-Ce t c‖+cv (rk c) j)) ‖x-Ce t c‖ ≤ BB (ec x) (rf t) := by
    simp only [rf, map_sum, map_smul, smul_eq_mul]; refine sle fun c hc => sle fun j hj => ?_
    --> c : ℕ;  hc : c < 4;  j : ℕ;  hj : j < nq (rk c)
    --> ⊢ … ≤ cq (rk c) j * (BB (ec x)) (cl (cv (rk c) j) 0 (Ce t c))
    obtain ⟨q, v⟩ := qv h hc hj
    --> q : 0 ≤ cq (rk c) j;  v : 0 < cv (rk c) j
    rw [ec, BB_0 w v]; gcongr _ * ?_; apply softCoulomb_mono; gcongr
    --> ⊢ ww x ≤ wk (rk c) ‖x - Ce t c‖
    interval_cases c
    --> hc : 0 < 4;  hj : j < nq (rk 0);  q : 0 ≤ cq (rk 0) j;  v : 0 < cv (rk 0) j
    --> ⊢ ww x ≤ wk (rk 0) ‖x - Ce t 0‖
    · rw [e0]; /-> ⊢ ww x ≤ wk (rk 0) ‖x - Ce 0 0‖ -/ exact min_le_left _ _
    --> hc : 1 < 4;  hj : j < nq (rk 1);  q : 0 ≤ cq (rk 1) j;  v : 0 < cv (rk 1) j
    --> ⊢ ww x ≤ wk (rk 1) ‖x - Ce t 1‖
    · rw [e1]; /-> ⊢ ww x ≤ wk (rk 1) ‖x - Ce 0 1‖ -/ exact min_le_right _ _
    --> hc : 2 < 4;  hj : j < nq (rk 2);  q : 0 ≤ cq (rk 2) j;  v : 0 < cv (rk 2) j
    --> ⊢ ww x ≤ wk (rk 2) ‖x - Ce t 2‖
    all_goals exact (min_le_left _ _).trans (wk_hi _ _)
  have B : se (ww x)+3*se (wp 0) ≤ ∑ c ∈ range 4, se (wk (rk c) ‖x-Ce t c‖) := by
    have S (c) : se (wp 0) ≤ se (wk 0 ‖x-Ce 0 c‖) := by
      have := wk_pos h 0 (norm_nonneg (x-Ce 0 c)); unfold se; gcongr; /-> this : 0 < wk 0 ‖x - Ce 0 c‖  ⊢ wk 0 ‖x - Ce 0 c‖ ≤ wp 0 -/ exact wk_hi _ _
    simp [sum_range_succ, rk, e0, e1, show ∀ r, wk 1 r = wp 0 from fun _ => rfl, show ∀ r, wk 3 r = wp 0 from fun _ => rfl]
    --> ⊢ se (ww x) + 3 * se (wp 0) ≤ se (wk 0 ‖x - Ce 0 0‖) + se (wk 0 ‖x - Ce 0 1‖) + se (wp 0) + se (wp 0)
    rw [ww, min_def]; /-> ⊢ se (if wk 0 ‖x - Ce 0 0‖ ≤ wk 0 ‖x - Ce 0 1‖ then wk 0 ‖x - Ce 0 0‖ else wk 0 ‖x - Ce 0 1‖) + 3 * se (wp 0) ≤ … -/ split_ifs <;> linarith [S 0, S 1]
  have C : BB (ec x) (ec x) = _ := BB_self w x
  --> C : (BB (ec x)) (ec x) = 2 * se (ww x)
  simp only [Rep, sum_add_distrib, sum_sub_distrib, sum_const, card_range, nsmul_eq_mul]; push_cast; /-> ⊢ ∑ x_1 ∈ range 4, ∑ j ∈ range (nq (rk x_1)), cq (rk x_1) j * softCoulomb (1 / √(wk (rk x_1) ‖x - Ce t x_1‖ + cv (rk x_1) j)) ‖x - Ce t x_1‖ - ∑ x_1 ∈ range 4, se (wk (rk x_1) ‖x - Ce t x_1‖) + 4 * se (wp 0) - se (wp 0) ≤ … -/ linarith
def Xs (t : ℝ) (x : Config 18) := ∑ c ∈ range 2, ∑ n ∈ range 7, ∑ m ∈ range 7, om (chl n) m*(∑ i, fm c n m (x i)-BB (rf t) (md c n m))^2
theorem pairs {N} (F : Fin N → Fin N → ℝ) (h : ∀ i j, F i j = F j i) : ∑ i, ∑ j, F i j = ∑ i, F i i+2*∑ i, ∑ j ∈ Iio i, F i j := …  -- left out, as it's proved elsewhere
theorem ons (hE : En.Facts) (hR : Er.Facts) (h : Cl.Facts) (t) {x : Config 18} (hx : ∀ i j, i ≠ j → x i ≠ x j) :
    ∑ i, (∑ c ∈ range 4, Rep (rk c) ‖x i-Ce t c‖ - se (wp 0)) - Eref t/2 + Xs t x/2 ≤ ∑ i, ∑ j ∈ Iio i, 1/‖x i-x j‖ := by
  have A : Xs t x ≤ BB (∑ i, ec (x i)-rf t) (∑ i, ec (x i)-rf t) := by
    have e : Xs t x = ∑ a ∈ range 98, om (chl (a/7%7)) (a%7)*BB (∑ i, ec (x i)-rf t) (md (a/7/7) (a/7%7) (a%7))^2 := by
      rw [Xs, ← sum_range_div_mod 2 7, ← sum_range_div_mod _ 7]; refine seq fun a _ => ?_
      --> a : ℕ;  x✝ : a < 2 * 7 * 7
      --> ⊢ om (chl (a / 7 % 7)) (a % 7) * (∑ i, fm (a / 7 / 7) (a / 7 % 7) (a % 7) (x i) - (BB (rf t)) …) ^ 2 = om (chl (a / 7 % 7)) (a % 7) * (BB (∑ i, ec (x i) - rf t)) (md (a / 7 / 7) (a / 7 % 7) (a % 7)) ^ 2
      simp (disch := omega) only [map_sub, map_sum, LinearMap.sub_apply, LinearMap.sum_apply, fm_eq hE hR]
    rw [e]; generalize ∑ i, ec (x i)-rf t = D
    --> D : JJ →₀ ℝ
    --> ⊢ ∑ a ∈ range 98, om (chl (a / 7 % 7)) (a % 7) * (BB D) (md (a / 7 / 7) (a / 7 % 7) (a % 7)) ^ 2 ≤ (BB D) D
    have gen (N) (o : ℕ → ℝ) (M : ℕ → JJ →₀ ℝ) (p : psd N fun a b => (if a = b then 1/o a else 0)-BB (M a) (M b)) : ∑ a ∈ range N, o a*BB D (M a)^2 ≤ BB D D := by
      refine le_trans (seq fun a _ => by simp [mul_comm]).le (sum_sq_le_of_projection (b := fun a => BB D (M a)) (fun c => ?_) p)
      --> c : ℕ → ℝ
      --> ⊢ 2 * ∑ i ∈ range N, c i * (BB D) (M i) - quad N (fun i j => (BB (M i)) (M j)) c ≤ (BB D) D
      have e : quad N (fun a b => BB (M a) (M b)) c = BB (∑ a ∈ range N, c a • M a) (∑ a ∈ range N, c a • M a) := by
        simp only [map_sum, map_smul, LinearMap.sum_apply, LinearMap.smul_apply, smul_eq_mul, mul_sum]
        --> ⊢ quad N (fun a b => (BB (M a)) (M b)) c = ∑ x ∈ range N, ∑ i ∈ range N, c x * (c i * (BB (M i)) (M x))
        exact seq fun a _ => seq fun b _ => by rw [BB_comm]; /-> a : ℕ;  x✝¹ : a < N;  b : ℕ;  x✝ : b < N  ⊢ c a * (fun a b => (BB (M a)) (M b)) a b * c b = c a * (c b * (BB (M a)) (M b)) -/ ring
      have := BB_cs D (∑ a ∈ range N, c a • M a)
      --> this : 2 * (BB D) (∑ a ∈ range N, c a • M a) ≤ (BB D) D + (BB (∑ a ∈ range N, c a • M a)) (∑ a ∈ range N, c a • M a)
      rw [← e] at this; simp only [map_sum, map_smul, smul_eq_mul] at this; /-> this : 2 * ∑ x ∈ range N, c x * (BB D) (M x) ≤ (BB D) D + quad N (fun a b => (BB (M a)) (M b)) c -/ linarith
    exact gen _ _ _ (psd_congr h.1 fun a _ b _ => by rw [MG_eq hR])
  have B := sum_le_sum fun i (_ : i ∈ univ) => rep_le hE t (x i)
  --> B : ∑ i, (∑ c ∈ range 4, Rep (rk c) ‖x i - Ce t c‖ - se (wp 0)) ≤ ∑ i, ((BB (ec (x i))) (rf t) - (BB (ec (x i))) (ec (x i)) / 2)
  have C : ∑ i, ∑ j ∈ Iio i, BB (ec (x j)) (ec (x i)) ≤ ∑ i, ∑ j ∈ Iio i, 1/‖x i-x j‖ := by
    gcongr with i _ j hj
    --> i : Fin 18;  a✝ : i ∈ univ;  j : Fin 18;  hj : j ∈ Iio i
    --> ⊢ (BB (ec (x j))) (ec (x i)) ≤ 1 / ‖x i - x j‖
    rw [BB_comm, ec, ec, BB_0 (ww_pos hE _) (ww_pos hE _)]
    --> ⊢ softCoulomb (1 / √(ww (x i) + ww (x j))) ‖x i - x j‖ ≤ 1 / ‖x i - x j‖
    exact softCoulomb_le _ (norm_sub_pos_iff.2 (hx i j (mem_Iio.1 hj).ne'))
  have P := pairs (fun i j => BB (ec (x j)) (ec (x i))) fun _ _ => BB_comm _ _
  --> P : ∑ i, ∑ j, (BB (ec (x j))) (ec (x i)) = ∑ i, (BB (ec (x i))) (ec (x i)) + 2 * ∑ i, ∑ j < i, (BB (ec (x j))) (ec (x i))
  simp only [map_sub, map_sum, LinearMap.sub_apply, LinearMap.sum_apply, BB_comm (rf t) (ec _), rf_eq hE, sum_sub_distrib, ← sum_div] at A B ⊢
  --> A : Xs t x ≤ ∑ x_1, ∑ d, (BB (ec (x d))) (ec (x x_1)) - ∑ x_1, (BB (ec (x x_1))) (rf t) - (∑ x_1, (BB (ec (x x_1))) (rf t) - Eref t)
  --> B : ∑ x_1, ∑ c ∈ range 4, Rep (rk c) ‖x x_1 - Ce t c‖ - ∑ x, se (wp 0) ≤ ∑ x_1, (BB (ec (x x_1))) (rf t) - (∑ i, (BB (ec (x i))) (ec (x i))) / 2
  --> ⊢ ∑ x_1, ∑ c ∈ range 4, Rep (rk c) ‖x x_1 - Ce t c‖ - ∑ x, se (wp 0) - Eref t / 2 + Xs t x / 2 ≤ ∑ i, ∑ j < i, 1 / ‖x i - x j‖
  linarith
end HO
end
end

-- Module Un
section
noncomputable section
namespace HO
open Real Finset QM Numerics
open QM.Fock
def an (ψ : Config 18 → ℝ) (s : ℕ) (f : Space → ℝ) := destroy s f (embed 9 ψ)
def DD (ψ : Config 18 → ℝ) (f g : Space → ℝ) := inner ℝ (an ψ 0 f) (an ψ 0 g) + inner ℝ (an ψ 1 f) (an ψ 1 g)
theorem DD_comm (ψ f g) : DD ψ f g = DD ψ g f := by simp only [DD, real_inner_comm]
theorem young (a b : Fock) {t : ℝ} (h : 0 < t) : 2*inner ℝ a b ≤ t*inner ℝ a a + 1/t*inner ℝ b b := by
  have := real_inner_self_nonneg (x := t • a - b)
  simp only [inner_sub_left, inner_sub_right, real_inner_smul_left, real_inner_smul_right, real_inner_comm a b] at this
  field_simp; linarith
theorem young' (a b : Fock) {t : ℝ} (h : 0 < t) : -(2*inner ℝ a b) ≤ t*inner ℝ a a + 1/t*inner ℝ b b := by
  simpa only [inner_neg_right, inner_neg_left, neg_neg, mul_neg] using young a (-b) h
theorem icc {f} (hf : Rapid f) (s t a b) : inner ℝ (create s f a) (create t f b) = (if s = t then ip f f else 0) * inner ℝ a b - inner ℝ (destroy t f a) (destroy s f b) := by
  rw [inner_create, destroy_create _ _ _ hf hf, inner_sub_right, real_inner_smul_right, real_inner_comm (create _ _ _), inner_create, real_inner_comm (destroy s f b)]; /-> ⊢ (if s = t then ∫ (y : Space), f y * f y else 0) * inner ℝ a b - inner ℝ ((destroy s f) b) ((destroy t f) a) = … - inner ℝ ((destroy s f) b) ((destroy t f) a) -/ rfl
structure St (ψ : Config 18 → ℝ) : Prop where
  t : Test ψ
  p : Pauli 9 ψ
  n : ∫ x, ψ x^2 = 1
variable {ψ : Config 18 → ℝ}
theorem DD_eq (h : St ψ) {f g} (hf : Rapid f) (hg : Rapid g) : DD ψ f g = spinRdm₁ 9 ψ 0 f g + spinRdm₁ 9 ψ 1 f g := by
  simp only [DD, an, inner_destroy₁ _ h.p h.t.trial.rapid hf hg]
theorem DD_le (h : St ψ) {f} (hf : Rapid f) : DD ψ f f ≤ 2*ip f f := by
  have := fun s => spinRdm₁_le s h.p h.t.trial.rapid hf
  --> this : ∀ (s : ℕ), spinRdm₁ 9 ψ s f f ≤ (∫ (y : Space), f y ^ 2) * ∫ (x : Config 18), ψ x ^ 2
  rw [h.n] at this; simp only [sq] at this
  --> this : ∀ (s : ℕ), spinRdm₁ 9 ψ s f f ≤ (∫ (y : Space), f y * f y) * 1
  rw [DD_eq h hf hf, ip]; /-> ⊢ spinRdm₁ 9 ψ 0 f f + spinRdm₁ 9 ψ 1 f f ≤ 2 * ∫ (x : Space), f x * f x -/ linarith [this 0, this 1]
theorem DD_sum {ι : Type} (I : Finset ι) (c : ι → ℝ) {F : ι → Space → ℝ} (h : ∀ a ∈ I, Rapid (F a)) (g) :
    DD ψ (fun x => ∑ a ∈ I, c a*F a x) g = ∑ a ∈ I, c a*DD ψ (F a) g := by
  simp only [DD, an, destroy_sum _ _ h, sum_inner, real_inner_smul_left, mul_add, sum_add_distrib]
theorem DD_near (h : St ψ) {f g} (hf : Rapid f) (hg : Rapid g) (v) {t : ℝ} (ht : 0 < t) :
    DD ψ f v - DD ψ g v ≤ t*(∫ x, (f x-g x)^2) + 1/(2*t)*DD ψ v v := by
  have A := DD_sum (ψ := ψ) univ ![1, -1] (F := ![f, g]) (by intro a _; fin_cases a <;> assumption) v
  --> A : DD ψ (fun x => ∑ a, ![1, -1] a * ![f, g] a x) v = ∑ a, ![1, -1] a * DD ψ (![f, g] a) v
  simp [← sub_eq_add_neg] at A
  --> A : DD ψ (fun x => f x - g x) v = DD ψ f v - DD ψ g v
  have B := mul_le_mul_of_nonneg_left (DD_le h (hf.sub hg)) ht.le
  --> B : (t * DD ψ (fun x => f x - g x) fun x => f x - g x) ≤ t * (2 * ip (fun x => f x - g x) fun x => f x - g x)
  have C := fun s => young (an ψ s fun x => f x-g x) (an ψ s v) ht
  --> C : ∀ (s : ℕ), 2 * inner ℝ (an ψ s fun x => f x - g x) (an ψ s v) ≤ t * inner ℝ (an ψ s fun x => f x - g x) (an ψ s fun x => f x - g x) + 1 / t * inner ℝ (an ψ s v) (an ψ s v)
  rw [← A]; simp only [DD, ip, sq] at B ⊢
  --> B : t * (inner ℝ (an ψ 0 fun x => f x - g x) (an ψ 0 fun x => f x - g x) + inner ℝ (an ψ 1 fun x => f x - g x) (an ψ 1 fun x => f x - g x)) ≤ t * (2 * ∫ (x : Space), (f x - g x) * (f x - g x))
  --> ⊢ inner ℝ (an ψ 0 fun x => f x - g x) (an ψ 0 v) + inner ℝ (an ψ 1 fun x => f x - g x) (an ψ 1 v) ≤ (t * ∫ (x : Space), (f x - g x) * (f x - g x)) + 1 / (2 * t) * (inner ℝ (an ψ 0 v) (an ψ 0 v) + inner ℝ (an ψ 1 v) (an ψ 1 v))
  linear_combination (B + C 0 + C 1)/2
theorem unc (h : St ψ) {f d v : Space → ℝ} (hf : Measurable f) {C} (hC : ∀ x, |f x| ≤ C) (hd : Rapid d) (hv : Rapid v) (c : ℝ) {η : ℝ} (hη : 0 < η) :
    DD ψ (fun x => f x*v x) d - DD ψ (fun x => f x*d x) v - (1+η)/2*ip v v*DD ψ d d - (3/2+η/2+1/η)*ip d d*DD ψ v v ≤
      (∫ x, (∑ i, f (x i) - c)^2*ψ x^2)/2 := by
  have r := h.t.trial.rapid
  --> r : Rapid ψ
  obtain ⟨X, hX⟩ : ∃ X : Fock → Fock, ∀ a, X a = number 0 f a + number 1 f a - c • a := ⟨_, fun _ => rfl⟩
  let g (s : ℕ) (y : Config 18) := (∑ i with spin 9 i = s, f (y i)) * ψ y
  have sf := Slow.of_bounded hf C hC
  --> sf : Slow f
  have rg (s) : Rapid (g s) := by simp only [g]; /-> ⊢ Rapid fun y => (∑ i with spin 9 i = s, f (y i)) * ψ y -/ fun_prop
  have pg (s) : Pauli 9 (g s) := by
    intro i j a b x
    --> i j : Fin 18;  a : i ≠ j;  b : ↑i < 9 ↔ ↑j < 9;  x : Fin 18 → Space
    --> ⊢ g s (x ∘ ⇑(Equiv.swap i j)) = -g s x
    simp only [g, h.p i j a b, mul_neg, sum_filter]; congr 2
    --> ⊢ (∑ a, if spin 9 a = s then f ((x ∘ ⇑(Equiv.swap i j)) a) else 0) = ∑ a, if spin 9 a = s then f (x a) else 0
    rw [← Equiv.sum_comp (Equiv.swap i j)]; refine sum_congr rfl fun k _ => ?_
    --> k : Fin 18;  x✝ : k ∈ univ
    --> ⊢ (if spin 9 ((Equiv.swap i j) k) = s then f ((x ∘ ⇑(Equiv.swap i j)) ((Equiv.swap i j) k)) else 0) = if spin 9 k = s then f (x k) else 0
    have : spin 9 (Equiv.swap i j k) = spin 9 k := by
      rw [Equiv.swap_apply_def]; /-> ⊢ spin 9 (if k = i then j else if k = j then i else k) = spin 9 k -/ split_ifs with e e <;> simp [spin, *]
    simp [this]
  have XX : inner ℝ (X (embed 9 ψ)) (X (embed 9 ψ)) = ∫ x, (∑ i, f (x i) - c)^2*ψ x^2 := by
    have e (s) : number s f (embed 9 ψ) = embed 9 (g s) := number_embed s r hf hC
    have e2 (x : Config 18) : (∑ i, f (x i)-c)^2*ψ x^2 = g 0 x*g 0 x+g 1 x*g 0 x+g 0 x*g 1 x+g 1 x*g 1 x-c*(ψ x*g 0 x+ψ x*g 1 x+g 0 x*ψ x+g 1 x*ψ x)+c*c*(ψ x*ψ x) := by
      rw [sum_by_spin 9]; simp only [g, sum_range_succ, sum_range_zero]; ring
    clear_value g
    simp only [hX, e, e2, inner_add_left, inner_add_right, inner_sub_left, inner_sub_right, real_inner_smul_left, real_inner_smul_right, inner_embed (pg _) (rg _) (rg _), inner_embed (pg _) (rg _) r, inner_embed h.p r (rg _), inner_embed h.p r r]
    isp; ring
  rw [← XX]
  --> ⊢ … ≤ inner ℝ (X (embed 9 ψ)) (X (embed 9 ψ)) / 2
  have K (s) (hs : s < 2) {v} (hv : Rapid v) (a) : inner ℝ (X (embed 9 ψ)) (create s v a) = inner ℝ (X (an ψ s v)) a + inner ℝ (an ψ s fun x => f x*v x) a := by
    rw [real_inner_comm, inner_create, real_inner_comm, ← inner_add_left]; congr 1
    --> ⊢ (destroy s v) (X (embed 9 ψ)) = X (an ψ s v) + an ψ s fun x => f x * v x
    simp only [hX, an, number_destroy _ _ _ hv hf hC, map_add, map_sub, map_smul]
    --> ⊢ (destroy s v) ((number 0 f) (embed 9 ψ)) + (destroy s v) ((number 1 f) (embed 9 ψ)) - c • (destroy s v) (embed 9 ψ) = ((destroy s v) ((number 0 f) (embed 9 ψ)) - if s = 0 then (destroy s fun y => f y * v y) (embed 9 ψ) else 0) + ((destroy s v) ((number 1 f) (embed 9 ψ)) - if s = 1 then (destroy s fun y => f y * v y) (embed 9 ψ) else 0) - c • (destroy s v) (embed 9 ψ) + (destroy s fun y => f y * v y) (embed 9 ψ)
    interval_cases s <;> simp <;> abel
  have S (a b) : inner ℝ (X a) b = inner ℝ (X b) a := by
    rw [real_inner_comm a]
    --> ⊢ inner ℝ (X a) b = inner ℝ a (X b)
    simp only [hX, inner_add_left, inner_add_right, inner_sub_left, inner_sub_right, real_inner_smul_left, real_inner_smul_right, inner_number _ _ _ hf hC]
  obtain ⟨A, hA⟩ : ∃ A, A = create 0 v (an ψ 0 d) + create 1 v (an ψ 1 d) := ⟨_, rfl⟩
  obtain ⟨B, hB⟩ : ∃ A, A = create 0 d (an ψ 0 v) + create 1 d (an ψ 1 v) := ⟨_, rfl⟩
  have e1 : inner ℝ (X (embed 9 ψ)) (A-B) = DD ψ (fun x => f x*v x) d - DD ψ (fun x => f x*d x) v := by
    simp (disch := first | assumption | omega) only [hA, hB, inner_add_right, inner_sub_right, K, DD, S (an ψ _ d)]; ring
  have e2 : inner ℝ A A = inner ℝ B B + ip v v*DD ψ d d - ip d d*DD ψ v v := by
    have (s t : ℕ) : destroy s v (an ψ t d) = -destroy t d (an ψ s v) := destroy_destroy _ _ _
    simp only [hA, hB, inner_add_left, inner_add_right, icc hv, icc hd, this, inner_neg_neg, DD]
    simp only [↓reduceIte, zero_ne_one, one_ne_zero]; ring
  have e3 : inner ℝ B B ≤ 2*ip d d*DD ψ v v := by
    have y := young (create 0 d (an ψ 0 v)) (create 1 d (an ψ 1 v)) one_pos
    --> y : 2 * inner ℝ ((create 0 d) (an ψ 0 v)) ((create 1 d) (an ψ 1 v)) ≤ 1 * inner ℝ ((create 0 d) (an ψ 0 v)) ((create 0 d) (an ψ 0 v)) + 1 / 1 * inner ℝ ((create 1 d) (an ψ 1 v)) ((create 1 d) (an ψ 1 v))
    rw [hB, real_inner_add_add_self, DD]
    --> ⊢ inner ℝ ((create 0 d) (an ψ 0 v)) ((create 0 d) (an ψ 0 v)) + 2 * inner ℝ ((create 0 d) (an ψ 0 v)) ((create 1 d) (an ψ 1 v)) + inner ℝ ((create 1 d) (an ψ 1 v)) ((create 1 d) (an ψ 1 v)) ≤ 2 * ip d d * (inner ℝ (an ψ 0 v) (an ψ 0 v) + inner ℝ (an ψ 1 v) (an ψ 1 v))
    simp only [icc hd 0 0, icc hd 1 1, ↓reduceIte] at y ⊢
    --> y : … ≤ 1 * (ip d d * inner ℝ (an ψ 0 v) (an ψ 0 v) - inner ℝ ((destroy 0 d) (an ψ 0 v)) ((destroy 0 d) (an ψ 0 v))) + 1 / 1 * (ip d d * inner ℝ (an ψ 1 v) (an ψ 1 v) - inner ℝ ((destroy 1 d) (an ψ 1 v)) ((destroy 1 d) (an ψ 1 v)))
    --> ⊢ ip d d * inner ℝ (an ψ 0 v) (an ψ 0 v) - inner ℝ ((destroy 0 d) (an ψ 0 v)) ((destroy 0 d) (an ψ 0 v)) + … + (ip d d * inner ℝ (an ψ 1 v) (an ψ 1 v) - inner ℝ ((destroy 1 d) (an ψ 1 v)) ((destroy 1 d) (an ψ 1 v))) ≤ …
    linarith [real_inner_self_nonneg (x := destroy 0 d (an ψ 0 v)), real_inner_self_nonneg (x := destroy 1 d (an ψ 1 v))]
  have y := young (X (embed 9 ψ)) (A-B) one_pos
  --> y : 2 * inner ℝ (X (embed 9 ψ)) (A - B) ≤ 1 * inner ℝ (X (embed 9 ψ)) (X (embed 9 ψ)) + 1 / 1 * inner ℝ (A - B) (A - B)
  have z := young' A B hη
  --> z : -(2 * inner ℝ A B) ≤ η * inner ℝ A A + 1 / η * inner ℝ B B
  rw [e1, real_inner_sub_sub_self] at y
  --> y : 2 * (DD ψ (fun x => f x * v x) d - DD ψ (fun x => f x * d x) v) ≤ … + 1 / 1 * (inner ℝ A A - 2 * inner ℝ A B + inner ℝ B B)
  rw [e2] at y z
  --> y : … ≤ … + 1 / 1 * (inner ℝ B B + ip v v * DD ψ d d - ip d d * DD ψ v v - 2 * inner ℝ A B + inner ℝ B B)
  --> z : -(2 * inner ℝ A B) ≤ η * (inner ℝ B B + ip v v * DD ψ d d - ip d d * DD ψ v v) + 1 / η * inner ℝ B B
  linear_combination (y+z+mul_le_mul_of_nonneg_left e3 (show 0 ≤ 2+η+1/η by positivity))/2
end HO
end
end

-- Module Up
def Up.Facts : Prop :=
  ((∀ «p» : ℕ, «p» < (Numerics.«hn») → ((0 : ℝ) < (Numerics.«hx» «p»))) ∧ (∀ «i» : ℕ, «i» < (9 : ℕ) → ((0 : ℝ) < (Numerics.«hW» «i» «i»)))) ∧
  (((((∑ «c» ∈ Finset.range (4 : ℕ), (∑ «e» ∈ Finset.range «c», (((Numerics.«hZ» «c») * (Numerics.«hZ» «e»)) / (Real.sqrt (Numerics.«d2» (1.8 : ℝ) «c» «e»))))) + (∑ «p» ∈ Finset.range (Numerics.«hn»), (∑ «q» ∈ Finset.range (Numerics.«hn»), (((Numerics.«hD» «p» «q») + (Numerics.«hD» «p» «q»)) * (Numerics.«h1» «p» «q»))))) + (((((2 : ℝ) * (Real.pi ^ (2 : ℕ))) * (Real.sqrt Real.pi)) * (∑ «p» ∈ Finset.range (Numerics.«hn»), (∑ «q» ∈ Finset.range («p» + (1 : ℕ)), ((Nat.cast (if («q» = «p») then (1 : ℕ) else (2 : ℕ)) : ℝ) * (Numerics.«hJ» «p» «q»))))) / (2 : ℝ)))) < Numerics.«UB») ∧
  True
section
noncomputable section
namespace HO
open Real Finset QM Numerics
theorem nuc_eq (t) : still ++ shifted t moving = nucleiOf 4 hZ (cen t) := by
  simp [still, shifted, moving, nucleiOf, List.range_succ, hZ, cen]
  try (ext k; fin_cases k <;> simp)
theorem b0_eq (x) : b0 x = boys 0 x := by
  unfold b0; split_ifs with h; /-> h : x < 1 / 1024  ⊢ boys 0 x = boys 0 x -/ rfl
  --> h : ¬x < 1 / 1024  ⊢ erf √x / √x * (√π / 2) = boys 0 x
  have p : 0 < x := by linarith
  have := softCoulomb_eq_erf 1 (sqrt_pos.2 p).ne'
  --> this : softCoulomb 1 √x = erf (1 * √x) / √x
  rw [one_mul, softCoulomb_eq_boys, sq_sqrt p.le] at this
  --> this : 2 * 1 / √π * boys 0 (1 ^ 2 * x) = erf √x / √x
  rw [← this]; simp; /-> ⊢ 2 / √π * boys 0 x * (√π / 2) = boys 0 x -/ field_simp
def ob (p : ℕ) := gto (hx p) (.toLp 2 fun k => hA p k) 0
theorem upper (h : Up.Facts) : curve 1.8 < UB := by
  obtain ⟨⟨a, w⟩, E, _⟩ := h
  --> a : ∀ p < hn, 0 < hx p;  w : ∀ i < 9, 0 < hW i i
  --> E : ∑ c ∈ range 4, ∑ e ∈ range c, hZ c * hZ e / √(d2 1.8 c e) + ∑ p ∈ range hn, ∑ q ∈ range hn, (hD p q + hD p q) * h1 p q + (2 * π ^ 2 * √π * ∑ p ∈ range hn, ∑ q ∈ range (p + 1), ↑(if q = p then 1 else 2) * hJ p q) / 2 < UB
  --> right✝ : True
  have T (p) (hp : p < hn) : Trial (ob p) := trial_gto (a p hp)
  have O := orbitals_of_gramSchmidt (n := 9) (U := hU) T hS hC hW (fun p hp q hq => by rw [ob, ob, gto_overlap (add_pos (a p hp) (a q hq)), hS, prod_range]; /-> p : ℕ;  hp : p < hn;  q : ℕ;  hq : q < hn  ⊢ ∏ k, qm_overlap (hx p) ((WithLp.toLp 2 fun k => hA p ↑k).ofLp k) (0 k) (hx q) ((WithLp.toLp 2 fun k => hA q ↑k).ofLp k) (0 k) = ∏ i, qm_overlap (hx p) (hA p ↑i) 0 (hx q) (hA q ↑i) 0 -/ rfl)
    (fun j _ i _ => by rw [hW]) (fun i p => by rw [hU]) w
  --> O : Orbitals 9 (combine hn ob hU)
  obtain ⟨t, p, n⟩ := occupy_spec (N := 18) O O rfl
  --> t : Trial (occupy 18 9 (combine hn ob hU) (combine hn ob hU))
  --> p : Pauli 9 (occupy 18 9 (combine hn ob hU) (combine hn ob hU))
  --> n : ∫ (x : Config 18), occupy 18 9 (combine hn ob hU) (combine hn ob hU) x ^ 2 = 1
  refine (regular_molecule ..).groundEnergy_lt ((smoothable_pauli 9).admits t p) ?_
  --> ⊢ (molecule 18 9 (still ++ shifted 1.8 moving)).energy (occupy 18 9 (combine hn ob hU) (combine hn ob hU)) < UB * ∫ (x : Config 18), occupy 18 9 (combine hn ob hU) (combine hn ob hU) x ^ 2
  rw [n, mul_one, ← form_self, (elements_molecule ..).density T (P := hD) (Q := hD) O O rfl (fun _ _ => rfl) (fun _ _ => rfl), nuc_eq]
  refine lt_of_eq_of_lt ?_ E
  refine congrArg₂ _ (congrArg₂ _ nuclearRepulsion_nucleiOf (seq fun p hp => seq fun q hq => ?_)) ?_
  --> p : ℕ;  hp : p < hn;  q : ℕ;  hq : q < hn
  --> ⊢ (hD p q + hD p q) * form₁ (fun y => -(List.map (fun n => n.1 / ‖y - n.2‖) (nucleiOf 4 hZ (cen 1.8))).sum) (ob p) (ob q) = (hD p q + hD p q) * h1 p q
  · congr 1
    --> ⊢ form₁ (fun y => -(List.map (fun n => n.1 / ‖y - n.2‖) (nucleiOf 4 hZ (cen 1.8))).sum) (ob p) (ob q) = h1 p q
    have A := add_pos (a p hp) (a q hq)
    --> A : 0 < hx p + hx q
    have tp := T p hp; have tq := T q hq
    --> tp : Trial (ob p);  tq : Trial (ob q)
    simp only [sum_nucleiOf]
    --> ⊢ form₁ (fun y => -∑ x ∈ range 4, hZ x / ‖y - !₂[cen 1.8 x 0, cen 1.8 x 1, cen 1.8 x 2]‖) (ob p) (ob q) = h1 p q
    change form₁ (fun y => -∑ c ∈ range 4, hZ c/‖y-Ce 1.8 c‖) _ _ = _
    --> ⊢ form₁ (fun y => -∑ c ∈ range 4, hZ c / ‖y - Ce 1.8 c‖) (ob p) (ob q) = h1 p q
    rw [form₁_eq (by fun_prop) tp tq, h1, sub_eq_add_neg]; congr 1
    --> ⊢ ∑ k, (∫ (x : Space), pd (unit k) (ob p) x * pd (unit k) (ob q) x) / 2 = ∑ k ∈ range 3, (∏ j ∈ range 3, if j = k then qm_slopes (hx p) (hA p j) 0 (hx q) (hA q j) 0 else qm_overlap (hx p) (hA p j) 0 (hx q) (hA q j) 0) / 2
    · simp only [ob, gto_slopes A, sum_range, prod_range, Fin.val_inj]; /-> ⊢ ∑ x, (∏ x_1, if x_1 = x then qm_slopes (hx p) (hA p ↑x_1) (0 x_1) (hx q) (hA q ↑x_1) (0 x_1) else qm_overlap (hx p) (hA p ↑x_1) (0 x_1) (hx q) (hA q ↑x_1) (0 x_1)) / 2 = ∑ x, (∏ x_1, if x_1 = x then qm_slopes (hx p) (hA p ↑x_1) 0 (hx q) (hA q ↑x_1) 0 else qm_overlap (hx p) (hA p ↑x_1) 0 (hx q) (hA q ↑x_1) 0) / 2 -/ rfl
    --> ⊢ ∫ (x : Space), (-∑ c ∈ range 4, hZ c / ‖x - Ce 1.8 c‖) * (ob p x * ob q x) = -∑ c ∈ range 4, hZ c * (2 * π * hK p q * boys 0 ((hx p + hx q) * ∑ k ∈ range 3, (hP p q k - cen 1.8 c k) ^ 2))
    simp only [neg_mul, sum_mul, div_eq_mul_one_div (hZ _), mul_assoc (hZ _)]; isp; congr 1
    --> ⊢ ∑ x ∈ range 4, hZ x * ∫ (a : Space), 1 / ‖a - Ce 1.8 x‖ * (ob p a * ob q a) = …
    refine seq fun c _ => ?_; congr 1
    --> c : ℕ;  x✝ : c < 4  ⊢ ∫ (a : Space), 1 / ‖a - Ce 1.8 c‖ * (ob p a * ob q a) = 2 * π * hK p q * …
    rw [ob, ob, gto_coulomb A]
    --> ⊢ (2 * π / (hx p + hx q) * hermiteSum (hx p) (WithLp.toLp 2 fun k => hA p ↑k) 0 (hx q) (WithLp.toLp 2 fun k => hA q ↑k) 0 fun t => hermiteCoulomb 0 (hx p + hx q) t (productCentre (hx p) (WithLp.toLp 2 fun k => hA p ↑k) (hx q) (WithLp.toLp 2 fun k => hA q ↑k) - Ce 1.8 c)) = …
    simp [hermiteSum, hermiteCoulomb_zero, productCentre, hK, hP, sum_range_succ, prod_range_succ, Ce_ap]; ring
  --> ⊢ (∑ p ∈ range hn, ∑ q ∈ range hn, ∑ r ∈ range hn, ∑ s ∈ range hn, ((hD p q + hD p q) * (hD r s + hD r s) - hD p s * hD q r - hD p s * hD q r) * ∫ (y : Space) (z : Space), (ob p * ob q) y * (ob r * ob s) z / ‖y - z‖) / 2 = (2 * π ^ 2 * √π * ∑ p ∈ range hn, ∑ q ∈ range (p + 1), ↑(if q = p then 1 else 2) * hJ p q) / 2
  congr 1
  --> ⊢ ∑ p ∈ range hn, … = 2 * π ^ 2 * √π * …
  have R {p q r s} (hp : p < hn) (hq : q < hn) (hr : r < hn) (hs : s < hn) : ∫ y, ∫ z, (ob p*ob q) y*(ob r*ob s) z/‖y-z‖ = 2*π^2*√π*h2 p q r s := by
    simp only [Pi.mul_apply, ob]; rw [gto_repulsion (add_pos (a p hp) (a q hq)) (add_pos (a r hr) (a s hs))]
    simp [hermiteSum, hermiteCoulomb_zero, productCentre, h2, b0_eq, hK, hP, sum_range_succ, prod_range_succ, sqrt_div pi_pos.le, ← div_div]; ring
  have K (p q) : hK p q = hK q p := by simp [hK, qm_product, qm_expansion, add_comm (hx p), mul_comm (hx p), sub_sq_comm (hA p _)]
  have P (p q k) : hP p q k = hP q p k := by simp only [hP, add_comm]
  have D (p q) : hD p q = hD q p := by simp only [hD, mul_comm]
  have S1 (p q r s) : h2 p q r s = h2 q p r s := by simp only [h2, K p q, P p q, add_comm (hx p) (hx q)]
  have S2 (p q r s) : h2 p q r s = h2 p q s r := by simp only [h2, K r s, P r s, add_comm (hx r) (hx s)]
  let J (p q) := ∑ r ∈ range hn, ∑ s ∈ range hn, (4*hD p q*hD r s-hD p s*hD q r-hD p r*hD q s)*h2 p q r s
  trans 2*π^2*√π*∑ p ∈ range hn, ∑ q ∈ range hn, J p q
  --> ⊢ … = 2 * π ^ 2 * √π * ∑ p ∈ range hn, ∑ q ∈ range hn, J p q
  · simp only [mul_sum]; refine seq fun p hp => seq fun q hq => ?_
    --> p : ℕ;  hp : p < hn;  q : ℕ;  hq : q < hn  ⊢ … = 2 * π ^ 2 * √π * J p q
    have : J p q = ∑ r ∈ range hn, ∑ s ∈ range hn, (4*hD p q*hD r s-hD p s*hD q r-hD p s*hD q r)*h2 p q r s := by
      simp only [J, sub_mul, sum_sub_distrib]; congr 1; rw [sum_comm]; /-> ⊢ ∑ y ∈ range hn, ∑ x ∈ range hn, hD p x * hD q y * h2 p q x y = ∑ x ∈ range hn, ∑ x_1 ∈ range hn, hD p x_1 * hD q x * h2 p q x x_1 -/ exact seq fun _ _ => seq fun _ _ => by rw [S2]
    simp only [this, mul_sum]; /-> ⊢ … = ∑ x ∈ range hn, ∑ i ∈ range hn, 2 * π ^ 2 * √π * ((4 * hD p q * hD x i - hD p i * hD q x - hD p i * hD q x) * h2 p q x i) -/ exact seq fun r hr => seq fun s hs => by rw [R hp hq hr hs]; /-> r : ℕ;  hr : r < hn;  s : ℕ;  hs : s < hn  ⊢ … * (2 * π ^ 2 * √π * h2 p q r s) = 2 * π ^ 2 * √π * ((4 * hD p q * hD r s - hD p s * hD q r - hD p s * hD q r) * h2 p q r s) -/ ring
  --> ⊢ 2 * π ^ 2 * √π * ∑ p ∈ range hn, ∑ q ∈ range hn, J p q = …
  congr 1
  --> ⊢ ∑ p ∈ range hn, ∑ q ∈ range hn, J p q = ∑ p ∈ range hn, ∑ q ∈ range (p + 1), ↑(if q = p then 1 else 2) * hJ p q
  rw [← tri _ J fun p q => seq fun r _ => seq fun s _ => by rw [S1 p q, D p q]; /-> p q r : ℕ;  x✝¹ : r < hn;  s : ℕ;  x✝ : s < hn  ⊢ (4 * hD q p * hD r s - hD p s * hD q r - hD p r * hD q s) * h2 q p r s = (4 * hD q p * hD r s - hD q s * hD p r - hD q r * hD p s) * h2 q p r s -/ ring]
  --> ⊢ ∑ p ∈ range hn, ∑ q ∈ range (p + 1), (if q = p then 1 else 2) * J p q = …
  refine seq fun p _ => seq fun q hq => ?_
  --> p : ℕ;  x✝ : p < hn;  q : ℕ;  hq : q < p + 1
  --> ⊢ (if q = p then 1 else 2) * J p q = ↑(if q = p then 1 else 2) * hJ p q
  rw [hJ, if_neg (show ¬p < q by omega)]; push_cast
  --> ⊢ (if q = p then 1 else 2) * J p q = (if q = p then 1 else 2) * ∑ x ∈ range hn, ∑ x_1 ∈ range (x + 1), (if x_1 = x then 1 else 2) * ((4 * hD p q * hD x x_1 - hD p x_1 * hD q x - hD p x * hD q x_1) * h2 p q x x_1)
  rw [tri _ _ fun r s => by rw [S2 p q r s, D r s]; /-> r s : ℕ  ⊢ (4 * hD p q * hD s r - hD p s * hD q r - hD p r * hD q s) * h2 p q s r = (4 * hD p q * hD s r - hD p r * hD q s - hD p s * hD q r) * h2 p q s r -/ ring]
end HO
end
end

-- Module Lo
def Lo.Facts : Prop :=
  (∀ «k» : ℕ, «k» < (7 : ℕ) → ((0 : ℝ) < (Numerics.«eta» «k»))) ∧
  (∀ «c» : ℕ, «c» < (2 : ℕ) → (∀ «l» : ℕ, «l» < (4 : ℕ) → (∀ «m» : ℕ, «m» < (7 : ℕ) → (∀ «j» : ℕ, «j» < (Numerics.«nre» «l») → (∀ «u» : ℕ, «u» < (3 : ℕ) → (((Numerics.«yc» «l» «m» «u») = (0 : ℝ)) ∨ … (the rest restates the numerics in Lean)
section
noncomputable section
namespace HO
open Real Finset QM Numerics
structure AF : Prop where
  E : En.Facts
  G : Gr.Facts
  R : Ri.Facts
  O : Ob.Facts
  e : Er.Facts
  C : Cl.Facts
  L : Lo.Facts
theorem gf_unit {a} (h : ∀ s < 6, oc a s = ((if s = 4 then 1 else 0 : ℕ) : ℝ)) (n) : gf n a = bv n 4 (UU n a) := by
  ext x; rw [gf, dv_op]; /-> x : Space  ⊢ (∑ c ∈ range 4, oc a c * W n c x + oc a 4) * bv n 4 (UU n a) x + oc a 5 * bv n 5 (UU n a) x = bv n 4 (UU n a) x -/ simp [sum_range_succ, h]
theorem nn_eq (h : AF) {n a} (e : gf n a = bv n 4 (UU n a)) : nn n a = ip (gf n a) (gf n a) := by
  nth_rw 2 [e]; rw [ip_gf h.G]; /-> ⊢ nn n a = ∑ q ∈ range MM, UU n a q * Gg n q a -/ rfl
theorem gi_eq (h : AF) {n c k m} (hn : n < 9) (hc : c < 2) (hk : k < 16) (hm : m < 7) :
    gi c k m < KK ∧ nn n (gi c k m) = ip (gf n (gi c k m)) (gf n (gi c k m)) ∧ ∀ x, gf n (gi c k m) x = RF k (kl k) ‖x-Ce 0 c‖*Yh (kl k) m (x-Ce 0 c) := by
  obtain ⟨a, b, u⟩ := h.L.2.2.1 n hn c hc k hk m hm
  --> a : gi c k m < KK;  b : ∀ s < 6, oc (gi c k m) s = ↑(if s = 4 then 1 else 0)
  --> u : ∀ p < MM, UU n (gi c k m) p = ∑ j ∈ range (nre (kl k)), ∑ u ∈ range 3, if idx c (kl k) m j u = p then rc k j * yc (kl k) m u else 0
  have e := gf_unit (a := gi c k m) (by simpa using b) n
  --> e : gf n (gi c k m) = bv n 4 (UU n (gi c k m))
  refine ⟨a, nn_eq h e, fun x => ?_⟩
  --> x : Space
  have l : kl k < 4 := by unfold kl; split_ifs; omega; /-> h✝ : ¬k < 2  ⊢ chl ((k - 2) % 7) < 4 -/ exact (h.e.1.2.1 _ (by omega)).2.1
  rw [e, bv, lin, seq fun p hp => by rw [u p hp], RF, Yh, sum_mul_sum]
  --> ⊢ ∑ i ∈ range MM, (∑ j ∈ range (nre (kl k)), ∑ u ∈ range 3, if idx c (kl k) m j u = i then rc k j * yc (kl k) m u else 0) * Ed n 4 i x = ∑ i ∈ range (nre (kl k)), ∑ j ∈ range 3, rc k i * rexp (-rex (kl k) i * ‖x - Ce 0 c‖ ^ 2) * (yc (kl k) m j * ∏ k_1, (x - Ce 0 c).ofLp k_1 ^ yk (kl k) m j ↑k_1)
  simp only [sum_mul]; rw [sum_comm]; refine seq fun j hj => ?_
  --> j : ℕ;  hj : j < nre (kl k)
  --> ⊢ ∑ x_1 ∈ range MM, ∑ i ∈ range 3, (if idx c (kl k) m j i = x_1 then rc k j * yc (kl k) m i else 0) * Ed n 4 x_1 x = ∑ x_1 ∈ range 3, rc k j * rexp (-rex (kl k) j * ‖x - Ce 0 c‖ ^ 2) * (yc (kl k) m x_1 * ∏ x_2, (x - Ce 0 c).ofLp x_2 ^ yk (kl k) m x_1 ↑x_2)
  rw [sum_comm]; refine seq fun v hv => ?_
  --> v : ℕ;  hv : v < 3
  --> ⊢ ∑ x_1 ∈ range MM, (if idx c (kl k) m j v = x_1 then rc k j * yc (kl k) m v else 0) * Ed n 4 x_1 x = … * (yc (kl k) m v * ∏ x_1, (x - Ce 0 c).ofLp x_1 ^ yk (kl k) m v ↑x_1)
  rcases h.L.2.1 c hc _ l m hm j hj v hv with z|⟨p, q, r, s⟩
  --> z : yc (kl k) m v = 0
  · simp [z]
  --> p : idx c (kl k) m j v < MM;  q : pc (idx c (kl k) m j v) = c
  --> r : pa (idx c (kl k) m j v) = rex (kl k) j
  --> s : ∀ k_1 < 3, pl (idx c (kl k) m j v) k_1 = yk (kl k) m v k_1
  simp [p, Ed4, Xi4 h.G n p, q, r, gto, s, Cn, Ce_still (tn n) 0 (c := c) (by omega)]; /-> ⊢ rc k j * yc (kl k) m v * ((∏ x_1, (x.ofLp x_1 - (Ce 0 c).ofLp x_1) ^ yk (kl k) m v ↑x_1) * rexp (-(rex (kl k) j * ‖x - Ce 0 c‖ ^ 2))) = rc k j * rexp (-(rex (kl k) j * ‖x - Ce 0 c‖ ^ 2)) * (yc (kl k) m v * ∏ x_1, (x.ofLp x_1 - (Ce 0 c).ofLp x_1) ^ yk (kl k) m v ↑x_1) -/ ring
variable {ψ : Config 18 → ℝ}
theorem s_fm (h : AF) (c) {n m} (hn : n < 7) (hm : m < 7) : Slow (fm c n m) :=
  let ⟨C, g⟩ := fm_bd h.E h.e c hn hm; .of_bounded (fm_meas ..) C g
theorem i2 {X : Type} [MeasureSpace X] {a b : ℕ} {F : ℕ → ℕ → X → ℝ} (h : ∀ i < a, ∀ j < b, Integrable (F i j)) :
    Integrable (fun x => ∑ i ∈ range a, ∑ j ∈ range b, F i j x) ∧ ∫ x, ∑ i ∈ range a, ∑ j ∈ range b, F i j x = ∑ i ∈ range a, ∑ j ∈ range b, ∫ x, F i j x := by
  simp only [← mem_range] at h
  --> h : ∀ i ∈ range a, ∀ j ∈ range b, Integrable (F i j) volume
  have := fun i hi => integrable_finsetSum _ (h i hi)
  --> this : ∀ i ∈ range a, Integrable (fun a => ∑ i_1 ∈ range b, F i i_1 a) volume
  exact ⟨integrable_finsetSum _ this, (integral_finsetSum _ this).trans (sum_congr rfl fun i hi => integral_finsetSum _ (h i hi))⟩
def Tr (D M : ℕ → ℕ → ℝ) := ∑ a ∈ range KK, ∑ b ∈ range KK, M a b*D a b
theorem Tr_add (D) (A B : ℕ → ℕ → ℝ) : Tr D (fun a b => A a b+B a b) = Tr D A+Tr D B := by simp only [Tr, add_mul, sum_add_distrib]
theorem Tr_sum (D n) (A : ℕ → ℕ → ℕ → ℝ) : Tr D (fun a b => ∑ i ∈ range n, A i a b) = ∑ i ∈ range n, Tr D (A i) := by
  induction n with
  --> ⊢ (Tr D fun a b => ∑ i ∈ range 0, A i a b) = ∑ i ∈ range 0, Tr D (A i)
  | zero => simp [Tr]
  --> ih : (Tr D fun a b => ∑ i ∈ range n, A i a b) = ∑ i ∈ range n, Tr D (A i)
  --> ⊢ (Tr D fun a b => ∑ i ∈ range (n + 1), A i a b) = ∑ i ∈ range (n + 1), Tr D (A i)
  | succ n ih => simp only [sum_range_succ, Tr_add, ih]
theorem Tr_ind (D x) {i j} (a : i < KK) (b : j < KK) : Tr D (fun a b => ind a b i j x) = x*D i j := by simp [Tr, ind, a, b]
theorem core (h : AF) (S : St ψ) {n} (hn : n < 9) (t) : Integrable (fun x => Xs t x*ψ x^2) ∧
    Tr (fun a b => DD ψ (gf n a) (gf n b)) (FM n) - 2*EC ≤ (∫ x, Xs t x*ψ x^2)/2 := by
  have r := S.t.trial.rapid
  --> r : Rapid ψ
  have I (c) := i2 (a := 7) (b := 7) (F := fun k m (x : Config 18) => om (chl k) m*((∑ i, fm c k m (x i)-BB (rf t) (md c k m))^2*ψ x^2)) fun k hk m hm => by
    --> c k : ℕ;  hk : k < 7;  m : ℕ;  hm : m < 7
    --> ⊢ Integrable (fun x => om (chl k) m * ((∑ i, fm c k m (x i) - (BB (rf t)) (md c k m)) ^ 2 * ψ x ^ 2)) volume
    have := s_fm h c hk hm
    --> this : Slow (fm c k m)
    generalize fm c k m = f at *; /-> f : Space → ℝ;  this : Slow f  ⊢ Integrable (fun x => om (chl k) m * ((∑ i, f (x i) - (BB (rf t)) (md c k m)) ^ 2 * ψ x ^ 2)) volume -/ fun_prop
  --> I : ∀ (c : ℕ), Integrable (fun x => ∑ i ∈ range 7, ∑ j ∈ range 7, om (chl i) j * ((∑ i_1, fm c i j (x i_1) - (BB (rf t)) (md c i j)) ^ 2 * ψ x ^ 2)) volume ∧ ∫ (x : Config 18), ∑ i ∈ range 7, ∑ j ∈ range 7, om (chl i) j * ((∑ i_1, fm c i j (x i_1) - (BB (rf t)) (md c i j)) ^ 2 * ψ x ^ 2) = ∑ i ∈ range 7, ∑ j ∈ range 7, ∫ (x : Config 18), om (chl i) j * ((∑ i_1, fm c i j (x i_1) - (BB (rf t)) (md c i j)) ^ 2 * ψ x ^ 2)
  simp only [Xs, sum_mul, mul_assoc]
  --> ⊢ Integrable (fun x => ∑ x_1 ∈ range 2, ∑ x_2 ∈ range 7, ∑ x_3 ∈ range 7, om (chl x_2) x_3 * ((∑ i, fm x_1 x_2 x_3 (x i) - (BB (rf t)) (md x_1 x_2 x_3)) ^ 2 * ψ x ^ 2)) volume ∧ … ≤ (∫ (x : Config 18), ∑ x_1 ∈ range 2, ∑ x_2 ∈ range 7, ∑ x_3 ∈ range 7, om (chl x_2) x_3 * ((∑ i, fm x_1 x_2 x_3 (x i) - (BB (rf t)) (md x_1 x_2 x_3)) ^ 2 * ψ x ^ 2)) / 2
  refine ⟨integrable_finsetSum _ fun c _ => (I c).1, ?_⟩
  --> ⊢ Tr (fun a b => DD ψ (gf n a) (gf n b)) (FM n) - 2 * EC ≤ (∫ (x : Config 18), ∑ x_1 ∈ range 2, ∑ x_2 ∈ range 7, ∑ x_3 ∈ range 7, om (chl x_2) x_3 * ((∑ i, fm x_1 x_2 x_3 (x i) - (BB (rf t)) (md x_1 x_2 x_3)) ^ 2 * ψ x ^ 2)) / 2
  unfold FM
  rw [integral_finsetSum _ fun c _ => (I c).1, Tr_sum, show 2*EC = ∑ c ∈ range 2, EC by simp, ← sum_sub_distrib, sum_div]
  refine sle fun c hc => ?_
  --> c : ℕ;  hc : c < 2  ⊢ (long)
  rw [(I c).2]; clear I
  have G := fun k m => @gi_eq h n c k m hn hc
  --> G : ∀ (k m : ℕ), k < 16 → m < 7 → gi c k m < KK ∧ nn n (gi c k m) = ip (gf n (gi c k m)) (gf n (gi c k m)) ∧ ∀ (x : Space), gf n (gi c k m) x = RF k (kl k) ‖x - Ce 0 c‖ * Yh (kl k) m (x - Ce 0 c)
  --> ⊢ (long)
  obtain ⟨d1, d2, d3⟩ := G 0 0 (by omega) (by omega)
  --> d1 : gi c 0 0 < KK;  d2 : nn n (gi c 0 0) = ip (gf n (gi c 0 0)) (gf n (gi c 0 0))
  --> d3 : ∀ (x : Space), gf n (gi c 0 0) x = RF 0 (kl 0) ‖x - Ce 0 c‖ * Yh (kl 0) 0 (x - Ce 0 c)  ⊢ (long)
  obtain ⟨p1, -, p3⟩ := G 1 0 (by omega) (by omega)
  --> p1 : gi c 1 0 < KK
  --> p3 : ∀ (x : Space), gf n (gi c 1 0) x = RF 1 (kl 1) ‖x - Ce 0 c‖ * Yh (kl 1) 0 (x - Ce 0 c)  ⊢ (long)
  have R (a) := (t_gf n a).rapid
  --> R : ∀ (a : ℕ), Rapid (gf n a)  ⊢ (long)
  have P {k m} (hk : k < 7) (hm : m < 7) (a) : Rapid fun x => fm c k m x*gf n a x := by
    have := s_fm h c hk hm
    --> this : Slow (fm c k m)
    generalize fm c k m = f at *; /-> f : Space → ℝ;  this : Slow f  ⊢ Rapid fun x => f x * gf n a x -/ fun_prop
  let Φ (x) := ∑ a ∈ range 7 ×ˢ range 7, om (chl a.1) a.2*(fm c a.1 a.2 x*gf n (gi c (2+a.1) a.2) x)
  have P' (a) (ha : a ∈ range 7 ×ˢ range 7) := P (mem_range.1 (mem_product.1 ha).1) (mem_range.1 (mem_product.1 ha).2) (gi c (2+a.1) a.2)
  --> P' : ∀ a ∈ range 7 ×ˢ range 7, Rapid fun x => fm c a.1 a.2 x * gf n (gi c (2 + a.1) a.2) x  ⊢ (long)
  have rΦ : Rapid Φ := Rapid.sum _ fun a ha => (P' a ha).const_mul _
  have A := DD_near S (R (gi c 1 0)) rΦ (gf n (gi c 0 0)) h.e.1.1
  --> A : DD ψ (gf n (gi c 1 0)) (gf n (gi c 0 0)) - DD ψ Φ (gf n (gi c 0 0)) ≤ (lam1 * ∫ (x : Space), (gf n (gi c 1 0) x - Φ x) ^ 2) + 1 / (2 * lam1) * DD ψ (gf n (gi c 0 0)) (gf n (gi c 0 0))
  --> ⊢ (long)
  rw [show DD ψ Φ _ = _ from DD_sum _ _ P' _, sum_product] at A
  --> A : … - ∑ x ∈ range 7, ∑ y ∈ range 7, om (chl (x, y).1) (x, y).2 * DD ψ (fun x_1 => fm c (x, y).1 (x, y).2 x_1 * gf n (gi c (2 + (x, y).1) (x, y).2) x_1) (gf n (gi c 0 0)) ≤ …
  --> ⊢ (long)
  have sqi {f : Space → ℝ} (hf : Rapid f) : Integrable fun x => f x^2 := by fun_prop
  have J := i2 (a := 7) (b := 7) fun k hk m hm => (sqi ((P hk hm (gi c 0 0)).sub (R (gi c (9+k) m)))).const_mul (om (chl k) m*lam k)
  --> J : Integrable (fun x => ∑ i ∈ range 7, ∑ j ∈ range 7, om (chl i) j * lam i * (fm c i j x * gf n (gi c 0 0) x - gf n (gi c (9 + i) j) x) ^ 2) volume ∧ ∫ (x : Space), ∑ i ∈ range 7, ∑ j ∈ range 7, om (chl i) j * lam i * (fm c i j x * gf n (gi c 0 0) x - gf n (gi c (9 + i) j) x) ^ 2 = ∑ i ∈ range 7, ∑ j ∈ range 7, ∫ (x : Space), om (chl i) j * lam i * (fm c i j x * gf n (gi c 0 0) x - gf n (gi c (9 + i) j) x) ^ 2
  --> ⊢ (long)
  have J0 := (sqi ((R (gi c 1 0)).sub rΦ)).const_mul lam1
  --> J0 : Integrable (fun x => lam1 * (gf n (gi c 1 0) x - Φ x) ^ 2) volume  ⊢ (long)
  have B := integral_mono (J0.add J.1) (Maj_int h.e (Ce 0 c)).1 fun x => by
    --> x : Space
    --> ⊢ ((fun x => lam1 * (gf n (gi c 1 0) x - Φ x) ^ 2) + fun x => ∑ i ∈ range 7, ∑ j ∈ range 7, om (chl i) j * lam i * (fm c i j x * gf n (gi c 0 0) x - gf n (gi c (9 + i) j) x) ^ 2) x ≤ Maj ‖x - Ce 0 c‖
    refine le_trans (le_of_eq ?_) (err_le h.E h.e (norm_nonneg _) (ww_lo h.E x) (ww_le x hc) (ww_eq h.E x hc))
    --> ⊢ … = lam1 * (∑ n ∈ range 7, FF n (ww x) ‖x - Ce 0 c‖ * (‖x - Ce 0 c‖ ^ (2 * chl n) * RF (2 + n) (chl n) ‖x - Ce 0 c‖) - RF 1 0 ‖x - Ce 0 c‖) ^ 2 + ∑ n ∈ range 7, lam n * (FF n (ww x) ‖x - Ce 0 c‖ * (‖x - Ce 0 c‖ ^ chl n * RF 0 0 ‖x - Ce 0 c‖) - ‖x - Ce 0 c‖ ^ chl n * RF (9 + n) (chl n) ‖x - Ce 0 c‖) ^ 2
    refine congrArg₂ _ ?_ (seq fun k hk => ?_)
    --> ⊢ (fun x => lam1 * (gf n (gi c 1 0) x - Φ x) ^ 2) x = lam1 * (∑ n ∈ range 7, FF n (ww x) ‖x - Ce 0 c‖ * (‖x - Ce 0 c‖ ^ (2 * chl n) * RF (2 + n) (chl n) ‖x - Ce 0 c‖) - RF 1 0 ‖x - Ce 0 c‖) ^ 2
    · beta_reduce; rw [sub_sq_comm, p3, show kl 1 = 0 from rfl, Yh0, mul_one]; congr 3
      --> ⊢ Φ x = ∑ n ∈ range 7, FF n (ww x) ‖x - Ce 0 c‖ * (‖x - Ce 0 c‖ ^ (2 * chl n) * RF (2 + n) (chl n) ‖x - Ce 0 c‖)
      simp only [Φ, sum_product]; refine seq fun k hk => ?_
      --> k : ℕ;  hk : k < 7
      --> ⊢ ∑ x_1 ∈ range 7, om (chl k) x_1 * (fm c k x_1 x * gf n (gi c (2 + k) x_1) x) = FF k (ww x) ‖x - Ce 0 c‖ * (‖x - Ce 0 c‖ ^ (2 * chl k) * RF (2 + k) (chl k) ‖x - Ce 0 c‖)
      rw [← Yh_sq (h.e.1.2.1 k hk).2.1, sum_mul, mul_sum]; refine seq fun m hm => ?_
      --> m : ℕ;  hm : m < 7
      --> ⊢ om (chl k) m * (fm c k m x * gf n (gi c (2 + k) m) x) = FF k (ww x) ‖x - Ce 0 c‖ * (om (chl k) m * Yh (chl k) m (x - Ce 0 c) ^ 2 * RF (2 + k) (chl k) ‖x - Ce 0 c‖)
      rw [(G (2+k) m (by omega) hm).2.2, show kl (2+k) = chl k by interval_cases k <;> rfl, fm]; /-> ⊢ om (chl k) m * (FF k (ww x) ‖x - Ce 0 c‖ * Yh (chl k) m (x - Ce 0 c) * (RF (2 + k) (chl k) ‖x - Ce 0 c‖ * Yh (chl k) m (x - Ce 0 c))) = … -/ ring
    --> k : ℕ;  hk : k < 7
    --> ⊢ ∑ j ∈ range 7, om (chl k) j * lam k * (fm c k j x * gf n (gi c 0 0) x - gf n (gi c (9 + k) j) x) ^ 2 = lam k * (FF k (ww x) ‖x - Ce 0 c‖ * (‖x - Ce 0 c‖ ^ chl k * RF 0 0 ‖x - Ce 0 c‖) - ‖x - Ce 0 c‖ ^ chl k * RF (9 + k) (chl k) ‖x - Ce 0 c‖) ^ 2
    rw [mul_left_comm (FF _ _ _), ← mul_sub, mul_pow, ← pow_mul', ← Yh_sq (h.e.1.2.1 k hk).2.1, sum_mul, mul_sum]; refine seq fun m hm => ?_
    --> m : ℕ;  hm : m < 7
    --> ⊢ om (chl k) m * lam k * (fm c k m x * gf n (gi c 0 0) x - gf n (gi c (9 + k) m) x) ^ 2 = lam k * (om (chl k) m * Yh (chl k) m (x - Ce 0 c) ^ 2 * (FF k (ww x) ‖x - Ce 0 c‖ * RF 0 0 ‖x - Ce 0 c‖ - RF (9 + k) (chl k) ‖x - Ce 0 c‖) ^ 2)
    rw [(G (9+k) m (by omega) hm).2.2, show kl (9+k) = chl k by interval_cases k <;> rfl, fm, d3, show kl 0 = 0 from rfl, Yh0]; /-> ⊢ om (chl k) m * lam k * (FF k (ww x) ‖x - Ce 0 c‖ * Yh (chl k) m (x - Ce 0 c) * (RF 0 0 ‖x - Ce 0 c‖ * 1) - RF (9 + k) (chl k) ‖x - Ce 0 c‖ * Yh (chl k) m (x - Ce 0 c)) ^ 2 = … -/ ring
  --> B : ∫ (x : Space), ((fun x => lam1 * (gf n (gi c 1 0) x - Φ x) ^ 2) + fun x => ∑ i ∈ range 7, ∑ j ∈ range 7, om (chl i) j * lam i * (fm c i j x * gf n (gi c 0 0) x - gf n (gi c (9 + i) j) x) ^ 2) x ≤ ∫ (x : Space), Maj ‖x - Ce 0 c‖
  --> ⊢ (long)
  rw [integral_add' J0 J.1, J.2, (Maj_int h.e _).2, integral_const_mul] at B
  --> B : (lam1 * ∫ (a : Space), (gf n (gi c 1 0) a - Φ a) ^ 2) + ∑ i ∈ range 7, ∑ j ∈ range 7, ∫ (x : Space), … ≤ EC
  --> ⊢ (long)
  rw [Tr_add, Tr_add, Tr_ind _ _ p1 d1, Tr_ind _ _ d1 d1]; simp only [Tr_sum]
  have key {p d q s e f T U : ℝ} (A : p-s ≤ e+q*d) (B : e+f ≤ EC) (C : T+s-f ≤ U) : 1*p+ -q*d+T-EC ≤ U := by linarith
  refine key A B ?_
  simp only [sum_div, ← sum_add_distrib, ← sum_sub_distrib]
  refine sle fun k hk => sle fun m hm => ?_
  --> k : ℕ;  hk : k < 7;  m : ℕ;  hm : m < 7  ⊢ (long)
  obtain ⟨v1, v2, -⟩ := G (2+k) m (by omega) hm
  --> v1 : gi c (2 + k) m < KK
  --> v2 : nn n (gi c (2 + k) m) = ip (gf n (gi c (2 + k) m)) (gf n (gi c (2 + k) m))  ⊢ (long)
  obtain ⟨C, hC⟩ := fm_bd h.E h.e c hk hm
  --> C : ℝ;  hC : ∀ (x : Space), |fm c k m x| ≤ C  ⊢ (long)
  rw [Tr_add, Tr_add, Tr_ind _ _ v1 (G (9+k) m (by omega) hm).1, Tr_ind _ _ d1 d1, Tr_ind _ _ v1 v1, v2, d2, integral_const_mul, integral_const_mul, DD_comm _ _ (gf n (gi c (9+k) m))]
  linear_combination mul_le_mul_of_nonneg_left (add_le_add (unc S (fm_meas c k m) hC (R (gi c 0 0)) (R (gi c (2+k) m)) (BB (rf t) (md c k m)) (h.L.1 k hk))
    (DD_near S (P hk hm (gi c 0 0)) (R (gi c (9+k) m)) (gf n (gi c (2+k) m)) (h.e.1.2.1 k hk).1)) (om_pos (h.e.1.2.1 k hk).2.1 hm).le
def YN (n : ℕ) (t : ℝ) (x : Config 18) := ∑ i, V1 n t (x i) + Xs (tn n) x/2
theorem node (h : AF) (S : St ψ) {n t} (hn : n < 9) (ht : (t-tn n)^2 ≤ 1/100) : Integrable (fun x => YN n t x*ψ x^2) ∧
    En1 n ≤ ∑ i, (∫ x, gradSqOf i ψ x)/2 + ∫ x, YN n t x*ψ x^2 := by
  obtain ⟨I, C⟩ := core h S hn (tn n)
  --> I : Integrable (fun x => Xs (tn n) x * ψ x ^ 2) volume
  --> C : Tr (fun a b => DD ψ (gf n a) (gf n b)) (FM n) - 2 * EC ≤ (∫ (x : Config 18), Xs (tn n) x * ψ x ^ 2) / 2
  obtain ⟨-, -, -, w, -, -, -, p, -⟩ := h.L
  --> w : ∀ n < 9, ∀ a < KK, wt n a = 0 ∨ 0 ≤ wt n a ∧ ∀ s < 6, oc a s = ↑(if s = 4 then 1 else 0)
  --> p : ∀ n < 9, psd KK fun a b => QQ n a b + (FM n a b + if a = b then wt n a else 0)
  have R (a) := (t_gf n a).rapid
  --> R : ∀ (a : ℕ), Rapid (gf n a)
  have wV := w_V1 h.E n t
  --> wV : Weight (V1 n t)
  have J (i : Fin 18) : Integrable fun x : Config 18 => V1 n t (x i)*ψ x^2 := by
    have := S.t.trial.rapid
    --> this : Rapid ψ
    generalize V1 n t = V at *; /-> V : Space → ℝ;  wV : Weight V  ⊢ Integrable (fun x => V (x i) * ψ x ^ 2) volume -/ fun_prop
  have J' := integrable_finsetSum univ fun i _ => J i
  --> J' : Integrable (fun a => ∑ i, V1 n t (a i) * ψ a ^ 2) volume
  simp only [YN, add_mul, sum_mul, div_mul_eq_mul_div]
  --> ⊢ Integrable (fun x => ∑ i, V1 n t (x i) * ψ x ^ 2 + Xs (tn n) x * ψ x ^ 2 / 2) volume ∧ En1 n ≤ … + ∫ (x : Config 18), ∑ i, V1 n t (x i) * ψ x ^ 2 + Xs (tn n) x * ψ x ^ 2 / 2
  refine ⟨J'.add (I.div_const 2), ?_⟩
  --> ⊢ En1 n ≤ ∑ i, (∫ (x : Config 18), gradSqOf i ψ x) / 2 + ∫ (x : Config 18), ∑ i, V1 n t (x i) * ψ x ^ 2 + Xs (tn n) x * ψ x ^ 2 / 2
  rw [integral_add J' (I.div_const 2), integral_finsetSum _ fun i _ => J i, integral_div]
  --> ⊢ En1 n ≤ … + ((∑ i, ∫ (a : Config 18), V1 n t (a i) * ψ a ^ 2) + (∫ (a : Config 18), Xs (tn n) a * ψ a ^ 2) / 2)
  have L (s) := lift_spin (up := 9) (t := range KK) (f := gf n) (e := mue) (M := fun a b => FM n a b+if a = b then wt n a else 0) s (by omega) S.t wV (fun a _ => R a) fun u hu => by
    --> s : ℕ;  u : Space → ℝ;  hu : Test u
    --> ⊢ mue * ∫ (y : Space), u y ^ 2 ≤ form₁ (V1 n t) u u + ∑ a ∈ range KK, ∑ b ∈ range KK, (FM n a b + if a = b then wt n a else 0) * ((∫ (y : Space), gf n a y * u y) * ∫ (y : Space), gf n b y * u y)
    have A := one_body h.E h.G h.R h.O hn ht hu.trial
    --> A : (quad KK (QQ n) fun a => ip (gf n a) u) ≤ form₁ (V1 n t) u u - mue * ip u u
    have B := quad_nonneg (p n hn) fun a => ip (gf n a) u
    --> B : 0 ≤ quad KK (fun a b => QQ n a b + (FM n a b + if a = b then wt n a else 0)) fun a => ip (gf n a) u
    rw [quad_add] at B
    --> B : 0 ≤ (quad KK (QQ n) fun a => ip (gf n a) u) + quad KK (fun a b => FM n a b + if a = b then wt n a else 0) fun a => ip (gf n a) u
    have e (M z) : quad KK M z = ∑ a ∈ range KK, ∑ b ∈ range KK, M a b*(z a*z b) := seq fun _ _ => seq fun _ _ => by ring
    simp only [e, ip, sq] at A B ⊢; linarith
  --> L : ∀ (s : ℕ), (↑(spinCount 18 9 s) * mue * ∫ (x : Config 18), ψ x ^ 2) - ∑ a ∈ range KK, ∑ b ∈ range KK, (FM n a b + if a = b then wt n a else 0) * spinRdm₁ 9 ψ s (gf n a) (gf n b) ≤ ∑ i with spin 9 i = s, ((∫ (x : Config 18), gradSqOf i ψ x) / 2 + ∫ (x : Config 18), V1 n t (x i) * ψ x ^ 2)
  have A := add_spins (L 0) (L 1)
  rw [sub_add_sub_comm, ← sum_add_distrib, S.n] at A
  --> A : ↑(spinCount 18 9 0) * mue * 1 + ↑(spinCount 18 9 1) * mue * 1 - ∑ x ∈ range KK, (∑ b ∈ range KK, (FM n x b + if x = b then wt n x else 0) * spinRdm₁ 9 ψ 0 (gf n x) (gf n b) + ∑ b ∈ range KK, (FM n x b + if x = b then wt n x else 0) * spinRdm₁ 9 ψ 1 (gf n x) (gf n b)) ≤ ∑ i, ((∫ (x : Config 18), gradSqOf i ψ x) / 2 + ∫ (x : Config 18), V1 n t (x i) * ψ x ^ 2)
  simp only [← sum_add_distrib, ← mul_add, ← DD_eq S (R _) (R _)] at A
  --> A : … - ∑ x ∈ range KK, ∑ x_1 ∈ range KK, (FM n x x_1 + if x = x_1 then wt n x else 0) * DD ψ (gf n x) (gf n x_1) ≤ …
  simp only [add_mul, sum_add_distrib] at A
  --> A : … - (∑ x ∈ range KK, ∑ x_1 ∈ range KK, FM n x x_1 * DD ψ (gf n x) (gf n x_1) + ∑ x ∈ range KK, ∑ x_1 ∈ range KK, (if x = x_1 then wt n x else 0) * DD ψ (gf n x) (gf n x_1)) ≤ ∑ x, (∫ (x_1 : Config 18), gradSqOf x ψ x_1) / 2 + ∑ x, ∫ (x_1 : Config 18), V1 n t (x_1 x) * ψ x_1 ^ 2
  have B : ∑ a ∈ range KK, ∑ b ∈ range KK, (if a = b then wt n a else 0)*DD ψ (gf n a) (gf n b) ≤ 2*∑ a ∈ range KK, wt n a*nn n a := by
    rw [mul_sum]; refine sle fun a ha => ?_
    --> a : ℕ;  ha : a < KK
    --> ⊢ ∑ b ∈ range KK, (if a = b then wt n a else 0) * DD ψ (gf n a) (gf n b) ≤ 2 * (wt n a * nn n a)
    rcases w n hn a ha with z|⟨z, o⟩
    --> z : wt n a = 0
    · simp [z]
    --> z : 0 ≤ wt n a;  o : ∀ s < 6, oc a s = ↑(if s = 4 then 1 else 0)
    rw [nn_eq h (gf_unit (by simpa using o) n)]; simp [ha]; /-> ⊢ wt n a * DD ψ (gf n a) (gf n a) ≤ 2 * (wt n a * ip (gf n a) (gf n a)) -/ nlinarith [DD_le S (R a)]
  rw [show spinCount 18 9 0 = 9 from rfl, show spinCount 18 9 1 = 9 from rfl] at A
  --> A : ↑9 * mue * 1 + ↑9 * mue * 1 - … ≤ …
  push_cast at A; unfold En1; unfold Tr at C; /-> C : ∑ a ∈ range KK, ∑ b ∈ range KK, FM n a b * (fun a b => DD ψ (gf n a) (gf n b)) a b - 2 * EC ≤ …;  A : 9 * mue * 1 + 9 * mue * 1 - … ≤ …  ⊢ 18 * mue - 2 * ∑ a ∈ range KK, wt n a * nn n a - 2 * EC ≤ … -/ linarith
theorem dist_t (n : ℕ) (s : ℝ) (x : Space) : ‖x-Ce (tn n+s/10) 3‖^2 = (1-s)*‖x-Cn n 3‖^2+s*‖x-Cn (n+1) 3‖^2-s*(1-s)/100 := by
  simp [nsq, Cn, Ce, cen, tn]; /-> ⊢ x.ofLp 0 ^ 2 + x.ofLp 1 ^ 2 + (x.ofLp 2 - (1.6 + ↑n / 10 + s / 10)) ^ 2 = (1 - s) * (x.ofLp 0 ^ 2 + x.ofLp 1 ^ 2 + (x.ofLp 2 - (1.6 + ↑n / 10)) ^ 2) + s * (x.ofLp 0 ^ 2 + x.ofLp 1 ^ 2 + (x.ofLp 2 - (1.6 + (↑n + 1) / 10)) ^ 2) - s * (1 - s) / 100 -/ ring
theorem point (h : AF) (n : ℕ) {s t : ℝ} (s0 : 0 ≤ s) (s1 : s ≤ 1) (ht : t = tn n+s/10) : ∀ᵐ x : Space,
    (1-s)*V1 n t x+s*V1 (n+1) t x+(2*c0 0+c0 1+c0 2+c0 3) ≤ (1-s)*∑ c ∈ range 4, Rep (rk c) ‖x-Ce (tn n) c‖+s*∑ c ∈ range 4, Rep (rk c) ‖x-Ce (tn (n+1)) c‖-∑ c ∈ range 4, hZ c/‖x-Ce t c‖ := by
  obtain ⟨z0, z1, z2, z3, e3, q2, n3, a3⟩ := h.L.2.2.2.2.1
  --> z0 : cZ 0 = 8;  z1 : cZ 1 = 1;  z2 : cZ 2 = 1;  z3 : cZ 3 = 0;  e3 : cep 3 = 0;  q2 : nq 2 = 0
  --> n3 : nc 3 = nc 2;  a3 : ∀ j < nc 2, ca 3 j = ca 2 j ∧ cc 2 j ≤ 0
  have N (C : Space) : ∀ᵐ x : Space, ∀ k < 4, gsum k ‖x-C‖+c0 k ≤ Sr k ‖x-C‖-cZ k/‖x-C‖+Rep k ‖x-C‖ :=
    (volume.ae_ne C).mono fun x g k hk => pot_le h.E hk (norm_sub_pos_iff.2 g)
  filter_upwards [N (Ce t 0), N (Ce t 1), N (Ce t 2), N (Ce t 3), N (Ce (tn n) 3), N (Ce (tn (n+1)) 3)] with x A B C D E F
  --> x : Space
  --> A : ∀ k < 4, gsum k ‖x - Ce t 0‖ + c0 k ≤ Sr k ‖x - Ce t 0‖ - cZ k / ‖x - Ce t 0‖ + Rep k ‖x - Ce t 0‖
  --> B : ∀ k < 4, gsum k ‖x - Ce t 1‖ + c0 k ≤ Sr k ‖x - Ce t 1‖ - cZ k / ‖x - Ce t 1‖ + Rep k ‖x - Ce t 1‖
  --> C : ∀ k < 4, gsum k ‖x - Ce t 2‖ + c0 k ≤ Sr k ‖x - Ce t 2‖ - cZ k / ‖x - Ce t 2‖ + Rep k ‖x - Ce t 2‖
  --> D : ∀ k < 4, gsum k ‖x - Ce t 3‖ + c0 k ≤ Sr k ‖x - Ce t 3‖ - cZ k / ‖x - Ce t 3‖ + Rep k ‖x - Ce t 3‖
  --> E : ∀ k < 4, gsum k ‖x - Ce (tn n) 3‖ + c0 k ≤ Sr k ‖x - Ce (tn n) 3‖ - cZ k / ‖x - Ce (tn n) 3‖ + Rep k ‖x - Ce (tn n) 3‖
  --> F : ∀ k < 4, gsum k ‖x - Ce (tn (n + 1)) 3‖ + c0 k ≤ Sr k ‖x - Ce (tn (n + 1)) 3‖ - cZ k / ‖x - Ce (tn (n + 1)) 3‖ + Rep k ‖x - Ce (tn (n + 1)) 3‖
  have ap {k j} (hk : k < 4) (hj : j < nc k) := ((h.E.2.1 k hk).2.2.2.2 j hj).le
  --> ap : ∀ {k j : ℕ}, k < 4 → j < nc k → 0 ≤ ca k j
  have W0 (n c) (hc : c < 3) : W n c x = gsum (c-1) ‖x-Ce t c‖ := by
    have : c < 4 := by omega
    simp only [W, nw, wc, wa, wn, hc, this, if_true]
    --> ⊢ ∑ x_1 ∈ range (nc (c - 1)), cc (c - 1) x_1 * ga (ca (c - 1) x_1) (Cn n c) x = gsum (c - 1) ‖x - Ce t c‖
    exact seq fun j hj => by rw [ga_eq (ap (by omega) hj), Cn, Ce_still _ t hc.ne]
  have W3 : (1-s)*W n 3 x+s*W (n+1) 3 x ≤ gsum 2 ‖x-Ce t 3‖+(1-s)*gsum 3 ‖x-Cn n 3‖+s*gsum 3 ‖x-Cn (n+1) 3‖ := by
    simp only [W, gsum, n3, show nw 3 = nc 2 from rfl, mul_sum, ← sum_add_distrib]; refine sle fun j hj => ?_
    --> j : ℕ;  hj : j < nc 2
    --> ⊢ (1 - s) * (wc 3 j * ga (wa 3 j) (Cn n (wn 3)) x) + s * (wc 3 j * ga (wa 3 j) (Cn (n + 1) (wn 3)) x) ≤ cc 2 j * rexp (-ca 2 j * ‖x - Ce t 3‖ ^ 2) + (1 - s) * (cc 3 j * rexp (-ca 3 j * ‖x - Cn n 3‖ ^ 2)) + s * (cc 3 j * rexp (-ca 3 j * ‖x - Cn (n + 1) 3‖ ^ 2))
    have a := ap (by omega) hj
    --> a : 0 ≤ ca 2 j
    rw [show wc 3 j = cc 2 j*exp (ca 2 j/400)+cc 3 j from rfl, show wa 3 j = ca 2 j from rfl, show wn 3 = 3 from rfl, ga_eq a, ga_eq a, (a3 j hj).1, ht, dist_t]
    --> ⊢ (1 - s) * ((cc 2 j * rexp (ca 2 j / 400) + cc 3 j) * rexp (-ca 2 j * ‖x - Cn n 3‖ ^ 2)) + s * ((cc 2 j * rexp (ca 2 j / 400) + cc 3 j) * rexp (-ca 2 j * ‖x - Cn (n + 1) 3‖ ^ 2)) ≤ cc 2 j * rexp (-ca 2 j * ((1 - s) * ‖x - Cn n 3‖ ^ 2 + s * ‖x - Cn (n + 1) 3‖ ^ 2 - s * (1 - s) / 100)) + (1 - s) * (cc 3 j * rexp (-ca 2 j * ‖x - Cn n 3‖ ^ 2)) + s * (cc 3 j * rexp (-ca 2 j * ‖x - Cn (n + 1) 3‖ ^ 2))
    generalize ‖x-Cn n 3‖^2 = p; generalize ‖x-Cn (n+1) 3‖^2 = q
    --> p q : ℝ
    --> ⊢ (1 - s) * (… * rexp (-ca 2 j * p)) + s * (… * rexp (-ca 2 j * q)) ≤ cc 2 j * rexp (-ca 2 j * ((1 - s) * p + s * q - s * (1 - s) / 100)) + (1 - s) * (cc 3 j * rexp (-ca 2 j * p)) + s * (cc 3 j * rexp (-ca 2 j * q))
    have c := convexOn_exp.2 (Set.mem_univ (ca 2 j/400+ -ca 2 j*p)) (Set.mem_univ (ca 2 j/400+ -ca 2 j*q)) (sub_nonneg.2 s1) s0 (by ring)
    --> c : rexp ((1 - s) • (ca 2 j / 400 + -ca 2 j * p) + s • (ca 2 j / 400 + -ca 2 j * q)) ≤ (1 - s) • rexp (ca 2 j / 400 + -ca 2 j * p) + s • rexp (ca 2 j / 400 + -ca 2 j * q)
    have d := le_trans (a := exp (-ca 2 j*((1-s)*p+s*q-s*(1-s)/100))) (exp_le_exp.2 (by simp only [smul_eq_mul]; linarith [mul_nonneg a (sq_nonneg (s-1/2))])) c
    --> d : rexp (-ca 2 j * ((1 - s) * p + s * q - s * (1 - s) / 100)) ≤ (1 - s) • rexp (ca 2 j / 400 + -ca 2 j * p) + s • rexp (ca 2 j / 400 + -ca 2 j * q)
    simp only [smul_eq_mul, exp_add] at d
    --> d : … ≤ (1 - s) * (rexp (ca 2 j / 400) * rexp (-ca 2 j * p)) + s * (rexp (ca 2 j / 400) * rexp (-ca 2 j * q))
    linarith [mul_le_mul_of_nonpos_left d (a3 j hj).2]
  have R2 (r) : Rep 2 r = 0 := by simp [Rep, q2, wk]
  have S3 (r) : Sr 3 r = 0 := by simp [Sr, e3]
  have A := A 0 (by omega); have B := B 0 (by omega); have C := C 1 (by omega); have D := D 2 (by omega)
  --> A : gsum 0 ‖x - Ce t 0‖ + c0 0 ≤ Sr 0 ‖x - Ce t 0‖ - cZ 0 / ‖x - Ce t 0‖ + Rep 0 ‖x - Ce t 0‖
  --> B : gsum 0 ‖x - Ce t 1‖ + c0 0 ≤ Sr 0 ‖x - Ce t 1‖ - cZ 0 / ‖x - Ce t 1‖ + Rep 0 ‖x - Ce t 1‖
  --> C : gsum 1 ‖x - Ce t 2‖ + c0 1 ≤ Sr 1 ‖x - Ce t 2‖ - cZ 1 / ‖x - Ce t 2‖ + Rep 1 ‖x - Ce t 2‖
  --> D : gsum 2 ‖x - Ce t 3‖ + c0 2 ≤ Sr 2 ‖x - Ce t 3‖ - cZ 2 / ‖x - Ce t 3‖ + Rep 2 ‖x - Ce t 3‖
  have E := mul_le_mul_of_nonneg_left (E 3 (by omega)) (sub_nonneg.2 s1)
  --> E : (1 - s) * (gsum 3 ‖x - Ce (tn n) 3‖ + c0 3) ≤ (1 - s) * (Sr 3 ‖x - Ce (tn n) 3‖ - cZ 3 / ‖x - Ce (tn n) 3‖ + Rep 3 ‖x - Ce (tn n) 3‖)
  have F := mul_le_mul_of_nonneg_left (F 3 (by omega)) s0
  --> F : s * (gsum 3 ‖x - Ce (tn (n + 1)) 3‖ + c0 3) ≤ s * (Sr 3 ‖x - Ce (tn (n + 1)) 3‖ - cZ 3 / ‖x - Ce (tn (n + 1)) 3‖ + Rep 3 ‖x - Ce (tn (n + 1)) 3‖)
  simp only [z0, z1, z2, z3, R2, S3, Cn] at A B C D E F W3
  --> W3 : … ≤ gsum 2 ‖x - Ce t 3‖ + (1 - s) * gsum 3 ‖x - Ce (tn n) 3‖ + s * gsum 3 ‖x - Ce (tn (n + 1)) 3‖
  --> A : gsum 0 ‖x - Ce t 0‖ + c0 0 ≤ Sr 0 ‖x - Ce t 0‖ - 8 / ‖x - Ce t 0‖ + Rep 0 ‖x - Ce t 0‖
  --> B : gsum 0 ‖x - Ce t 1‖ + c0 0 ≤ Sr 0 ‖x - Ce t 1‖ - 8 / ‖x - Ce t 1‖ + Rep 0 ‖x - Ce t 1‖
  --> C : gsum 1 ‖x - Ce t 2‖ + c0 1 ≤ Sr 1 ‖x - Ce t 2‖ - 1 / ‖x - Ce t 2‖ + Rep 1 ‖x - Ce t 2‖
  --> D : gsum 2 ‖x - Ce t 3‖ + c0 2 ≤ Sr 2 ‖x - Ce t 3‖ - 1 / ‖x - Ce t 3‖ + 0
  --> E : (1 - s) * (gsum 3 ‖x - Ce (tn n) 3‖ + c0 3) ≤ (1 - s) * (0 - 0 / ‖x - Ce (tn n) 3‖ + Rep 3 ‖x - Ce (tn n) 3‖)
  --> F : … ≤ s * (0 - 0 / ‖x - Ce (tn (n + 1)) 3‖ + Rep 3 ‖x - Ce (tn (n + 1)) 3‖)
  have st (n c) (g : c ≠ 3) := Ce_still (tn n) t g
  --> st : ∀ (n c : ℕ), c ≠ 3 → Ce (tn n) c = Ce t c
  simp [V1, sum_range_succ, W0, st, rk, hZ]
  linear_combination A+B+C+D+E+F+W3
theorem nuc_le (h : AF) {n} (hn : n < 8) {s t : ℝ} (s0 : 0 ≤ s) (s1 : s ≤ 1) (ht : t = tn n+s/10) :
    (1-s)*nlo n (tn n)+s*nlo n (tn (n+1)) ≤ nuclearRepulsion (nucleiOf 4 hZ (cen t)) := by
  rw [nuclearRepulsion_nucleiOf]; simp only [nlo, mul_sum, ← sum_add_distrib]
  --> ⊢ ∑ x ∈ range 4, ∑ x_1 ∈ range x, ((1 - s) * (ZZ x * ZZ x_1 * (3 / 2 * tm n x x_1 - tm n x x_1 ^ 3 / 2 * d2 (tn n) x x_1)) + s * (ZZ x * ZZ x_1 * (3 / 2 * tm n x x_1 - tm n x x_1 ^ 3 / 2 * d2 (tn (n + 1)) x x_1))) ≤ ∑ a ∈ range 4, ∑ b ∈ range a, hZ a * hZ b / √(∑ k ∈ range 3, (cen t a k - cen t b k) ^ 2)
  refine sle fun c hc => sle fun e he => ?_
  --> c : ℕ;  hc : c < 4;  e : ℕ;  he : e < c
  --> ⊢ (1 - s) * (ZZ c * ZZ e * (3 / 2 * tm n c e - tm n c e ^ 3 / 2 * d2 (tn n) c e)) + s * (ZZ c * ZZ e * (3 / 2 * tm n c e - tm n c e ^ 3 / 2 * d2 (tn (n + 1)) c e)) ≤ hZ c * hZ e / √(∑ k ∈ range 3, (cen t c k - cen t e k) ^ 2)
  change _ ≤ ZZ c*ZZ e/√(d2 t c e)
  --> ⊢ … ≤ ZZ c * ZZ e / √(d2 t c e)
  have m := h.L.2.2.2.2.2.1 n hn c hc e (by omega)
  --> m : 0 ≤ tm n c e
  generalize tm n c e = M at *
  --> M : ℝ;  m : 0 ≤ M
  --> ⊢ (1 - s) * (ZZ c * ZZ e * (3 / 2 * M - M ^ 3 / 2 * d2 (tn n) c e)) + s * (ZZ c * ZZ e * (3 / 2 * M - M ^ 3 / 2 * d2 (tn (n + 1)) c e)) ≤ ZZ c * ZZ e / √(d2 t c e)
  have t0 : 0 < t := by rw [ht, tn]; /-> ⊢ 0 < 1.6 + ↑n / 10 + s / 10 -/ positivity
  have p : 0 < d2 t c e := by interval_cases c <;> interval_cases e <;> norm_num [d2, sum_range_succ, cen] <;> positivity
  have q : d2 t c e ≤ (1-s)*d2 (tn n) c e+s*d2 (tn (n+1)) c e := by
    have := mul_nonneg s0 (sub_nonneg.2 s1)
    --> this : 0 ≤ s * (1 - s)
    subst ht; /-> t0 : 0 < tn n + s / 10;  p : 0 < d2 (tn n + s / 10) c e  ⊢ d2 (tn n + s / 10) c e ≤ (1 - s) * d2 (tn n) c e + s * d2 (tn (n + 1)) c e -/ interval_cases c <;> interval_cases e <;> norm_num [d2, sum_range_succ, cen, tn] <;> linarith
  have r : 3/2*M-M^3/2*√(d2 t c e)^2 ≤ 1/√(d2 t c e) := by
    have := sqrt_pos.2 p; generalize √(d2 t c e) = d at *
    --> d : ℝ;  this : 0 < d  ⊢ 3 / 2 * M - M ^ 3 / 2 * d ^ 2 ≤ 1 / d
    rw [le_div_iff₀ this]; /-> ⊢ (3 / 2 * M - M ^ 3 / 2 * d ^ 2) * d ≤ 1 -/ linarith [show 0 ≤ (M*d-1)^2*(M*d+2) by positivity]
  rw [sq_sqrt p.le] at r
  --> r : 3 / 2 * M - M ^ 3 / 2 * d2 t c e ≤ 1 / √(d2 t c e)
  linear_combination mul_le_mul_of_nonneg_left (add_le_add r (mul_le_mul_of_nonneg_left q (show 0 ≤ M^3/2 by positivity))) (show 0 ≤ ZZ c*ZZ e by unfold ZZ; /-> ⊢ 0 ≤ (if c < 2 then 8 else 1) * if e < 2 then 8 else 1 -/ split_ifs <;> norm_num)
theorem lower (h : AF) {t : ℝ} (T : t ∈ Set.Icc 1.6 2.4) : LB ≤ curve t := by
  obtain ⟨n, hn, a, b⟩ := exists_mesh_cell tn (m := 8) (x := t) (by omega) (by convert T using 2 <;> norm_num [tn])
  --> n : ℕ;  hn : n < 8;  a : tn n ≤ t;  b : t ≤ tn (n + 1)
  have tt : tn (n+1) = tn n+1/10 := by simp [tn]; /-> ⊢ 1.6 + (↑n + 1) / 10 = 1.6 + ↑n / 10 + 10⁻¹ -/ ring
  obtain ⟨s, ht⟩ : ∃ s, t = tn n+s/10 := ⟨10*(t-tn n), by ring⟩
  have s0 : 0 ≤ s := by linarith
  have s1 : s ≤ 1 := by linarith
  rw [curve, nuc_eq, (regular_molecule ..).le_groundEnergy_iff_states]
  --> ⊢ ∀ (ψ : (Fin 18 → Space) → ℝ), (molecule 18 9 (nucleiOf 4 hZ (cen t))).IsState ψ → LB ≤ (molecule 18 9 (nucleiOf 4 hZ (cen t))).energy ψ
  rintro ψ ⟨p1, p2, p3, p4⟩
  --> ψ : (Fin 18 → Space) → ℝ;  p1 : ContDiff ℝ (↑⊤) ψ;  p2 : HasCompactSupport ψ
  --> p3 : (molecule 18 9 (nucleiOf 4 hZ (cen t))).Allowed ψ;  p4 : ∫ (x : Fin 18 → Space), ψ x ^ 2 = 1
  have S : St ψ := ⟨⟨p1, p2⟩, p3, p4⟩
  have r := S.t.trial.rapid
  --> r : Rapid ψ
  obtain ⟨I, A⟩ := node h S (n := n) (t := t) (by omega) (by nlinarith)
  --> I : Integrable (fun x => YN n t x * ψ x ^ 2) volume
  --> A : En1 n ≤ ∑ i, (∫ (x : Config 18), gradSqOf i ψ x) / 2 + ∫ (x : Config 18), YN n t x * ψ x ^ 2
  obtain ⟨J, B⟩ := node h S (n := n+1) (t := t) (by omega) (by nlinarith)
  --> J : Integrable (fun x => YN (n + 1) t x * ψ x ^ 2) volume
  --> B : En1 (n + 1) ≤ ∑ i, (∫ (x : Config 18), gradSqOf i ψ x) / 2 + ∫ (x : Config 18), YN (n + 1) t x * ψ x ^ 2
  have w := Weight.molecule (N := 18) 9 (nucleiOf 4 hZ (cen t))
  --> w : Weight (molecule 18 9 (nucleiOf 4 hZ (cen t))).potential
  rw [energy_eq w S.t.trial]
  --> ⊢ LB ≤ ∑ i, (∫ (x : Config 18), gradSqOf i ψ x) / (2 * ….mass i) + ∫ (x : Fin 18 → Space), (molecule 18 9 (nucleiOf 4 hZ (cen t))).potential x * ψ x ^ 2
  have ip : Integrable fun x => ψ x^2 := by fun_prop
  have K := (I.const_mul (1-s)).add (J.const_mul s)
  --> K : Integrable ((fun x => (1 - s) * (YN n t x * ψ x ^ 2)) + fun x => s * (YN (n + 1) t x * ψ x ^ 2)) volume
  have K2 := ip.const_mul (LB-(1-s)*En1 n-s*En1 (n+1))
  --> K2 : Integrable (fun x => (LB - (1 - s) * En1 n - s * En1 (n + 1)) * ψ x ^ 2) volume
  have M := integral_mono_ae (g := fun x => (molecule 18 9 (nucleiOf 4 hZ (cen t))).potential x*ψ x^2) (K.add K2) (by fun_prop) (by
    --> ⊢ (((fun x => (1 - s) * (YN n t x * ψ x ^ 2)) + fun x => s * (YN (n + 1) t x * ψ x ^ 2)) + fun x => (LB - (1 - s) * En1 n - s * En1 (n + 1)) * ψ x ^ 2) ≤ᵐ[volume] fun x => …
    filter_upwards [ae_distinct, ae_all_iff.2 fun i : Fin 18 => ae_particle (point h n s0 s1 ht) i] with x d P
    --> x : Fin 18 → Space;  d : ∀ (i j : Fin 18), i ≠ j → x i ≠ x j
    --> P : ∀ (i : Fin 18), (1 - s) * V1 n t (x i) + s * V1 (n + 1) t (x i) + (2 * c0 0 + c0 1 + c0 2 + c0 3) ≤ (1 - s) * ∑ c ∈ range 4, Rep (rk c) ‖x i - Ce (tn n) c‖ + s * ∑ c ∈ range 4, Rep (rk c) ‖x i - Ce (tn (n + 1)) c‖ - ∑ c ∈ range 4, hZ c / ‖x i - Ce t c‖
    --> ⊢ (((fun x => (1 - s) * (YN n t x * ψ x ^ 2)) + fun x => s * (YN (n + 1) t x * ψ x ^ 2)) + fun x => (LB - (1 - s) * En1 n - s * En1 (n + 1)) * ψ x ^ 2) x ≤ (molecule 18 9 (nucleiOf 4 hZ (cen t))).potential x * ψ x ^ 2
    simp only [Pi.add_apply, ← mul_assoc, ← add_mul]; refine mul_le_mul_of_nonneg_right ?_ (sq_nonneg _)
    --> ⊢ (1 - s) * YN n t x + s * YN (n + 1) t x + … ≤ …
    have P := sum_le_sum fun i (_ : i ∈ univ) => P i
    --> P : ∑ i, (… + (2 * c0 0 + c0 1 + c0 2 + c0 3)) ≤ ∑ i, (… - …)
    have L := h.L.2.2.2.2.2.2.1 n hn
    --> L : ∀ i < 2, LB ≤ En1 (n + i) + En2 (n + i) + nlo n (tn (n + i))
    have A := mul_le_mul_of_nonneg_left (add_le_add (ons h.E h.e h.C (tn n) d) (L 0 (by omega))) (sub_nonneg.2 s1)
    --> A : (1 - s) * (∑ i, (∑ c ∈ range 4, Rep (rk c) ‖x i - Ce (tn n) c‖ - se (wp 0)) - Eref (tn n) / 2 + Xs (tn n) x / 2 + LB) ≤ (1 - s) * (∑ i, ∑ j < i, 1 / ‖x i - x j‖ + (En1 (n + 0) + En2 (n + 0) + nlo n (tn (n + 0))))
    have B := mul_le_mul_of_nonneg_left (add_le_add (ons h.E h.e h.C (tn (n+1)) d) (L 1 (by omega))) s0
    --> B : s * (∑ i, (∑ c ∈ range 4, Rep (rk c) ‖x i - Ce (tn (n + 1)) c‖ - se (wp 0)) - Eref (tn (n + 1)) / 2 + Xs (tn (n + 1)) x / 2 + LB) ≤ s * (∑ i, ∑ j < i, 1 / ‖x i - x j‖ + (En1 (n + 1) + En2 (n + 1) + nlo n (tn (n + 1))))
    simp only [molecule, coulomb, sum_nucleiOf, YN, En2, Ce, add_zero, sum_add_distrib, sum_sub_distrib, ← mul_sum, sum_const, card_univ, Fintype.card_fin, nsmul_eq_mul, Nat.cast_ofNat] at P A B ⊢
    --> P : (1 - s) * ∑ i, V1 n t (x i) + s * ∑ i, V1 (n + 1) t (x i) + (2 * (18 * c0 0) + 18 * c0 1 + 18 * c0 2 + 18 * c0 3) ≤ (1 - s) * ∑ i, ∑ c ∈ range 4, Rep (rk c) ‖x i - !₂[cen (tn n) c 0, cen (tn n) c 1, cen (tn n) c 2]‖ + s * ∑ i, ∑ c ∈ range 4, Rep (rk c) ‖x i - !₂[cen (tn (n + 1)) c 0, cen (tn (n + 1)) c 1, cen (tn (n + 1)) c 2]‖ - ∑ x_1, ∑ c ∈ range 4, hZ c / ‖x x_1 - !₂[cen t c 0, cen t c 1, cen t c 2]‖
    --> A : (1 - s) * (∑ x_1, ∑ c ∈ range 4, Rep (rk c) ‖x x_1 - !₂[cen (tn n) c 0, cen (tn n) c 1, cen (tn n) c 2]‖ - 18 * se (wp 0) - Eref (tn n) / 2 + Xs (tn n) x / 2 + LB) ≤ (1 - s) * (∑ i, ∑ j < i, 1 / ‖x i - x j‖ + (En1 n + (18 * (2 * c0 0 + c0 1 + c0 2 + c0 3 - se (wp 0)) - Eref (tn n) / 2) + nlo n (tn n)))
    --> B : s * (∑ x_1, ∑ c ∈ range 4, Rep (rk c) ‖x x_1 - !₂[cen (tn (n + 1)) c 0, cen (tn (n + 1)) c 1, cen (tn (n + 1)) c 2]‖ - 18 * se (wp 0) - Eref (tn (n + 1)) / 2 + Xs (tn (n + 1)) x / 2 + LB) ≤ s * (∑ i, ∑ j < i, 1 / ‖x i - x j‖ + (En1 (n + 1) + (18 * (2 * c0 0 + c0 1 + c0 2 + c0 3 - se (wp 0)) - Eref (tn (n + 1)) / 2) + nlo n (tn (n + 1))))
    --> ⊢ (1 - s) * (∑ i, V1 n t (x i) + Xs (tn n) x / 2) + s * (∑ i, V1 (n + 1) t (x i) + Xs (tn (n + 1)) x / 2) + … ≤ ∑ x_1, ∑ j < x_1, 1 / ‖x x_1 - x j‖ - ∑ x_1, ∑ x_2 ∈ range 4, hZ x_2 / ‖x x_1 - !₂[cen t x_2 0, cen t x_2 1, cen t x_2 2]‖ + nuclearRepulsion (nucleiOf 4 hZ (cen t))
    linear_combination P+A+B+nuc_le h hn s0 s1 ht)
  --> M : ∫ (x : Fin 18 → Space), (((fun x => (1 - s) * (YN n t x * ψ x ^ 2)) + fun x => s * (YN (n + 1) t x * ψ x ^ 2)) + fun x => (LB - (1 - s) * En1 n - s * En1 (n + 1)) * ψ x ^ 2) x ≤ ∫ (x : Fin 18 → Space), (molecule 18 9 (nucleiOf 4 hZ (cen t))).potential x * ψ x ^ 2
  rw [integral_add' K K2, integral_add' (I.const_mul _) (J.const_mul _)] at M
  --> M : ((∫ (a : Config 18), (1 - s) * (YN n t a * ψ a ^ 2)) + ∫ (a : Config 18), s * (YN (n + 1) t a * ψ a ^ 2)) + ∫ (a : Config 18), … * ψ a ^ 2 ≤ …
  simp only [integral_const_mul, p4] at M
  --> M : (((1 - s) * ∫ (a : Config 18), YN n t a * ψ a ^ 2) + s * ∫ (a : Config 18), YN (n + 1) t a * ψ a ^ 2) + … * 1 ≤ …
  simp only [show ∀ i, (molecule 18 9 (nucleiOf 4 hZ (cen t))).mass i = 1 from fun _ => rfl, mul_one]
  --> ⊢ LB ≤ ∑ x, (∫ (x_1 : Config 18), gradSqOf x ψ x_1) / 2 + …
  linear_combination M+mul_le_mul_of_nonneg_left A (sub_nonneg.2 s1)+mul_le_mul_of_nonneg_left B s0
theorem both (h : AF) (u : Up.Facts) {a b} (ha : a ≤ LB) (hb : UB ≤ b) : Claim a ∧ ¬Claim b := by
  have m : curve 1.8 ∈ curve '' Set.Icc 1.6 2.4 := ⟨1.8, by norm_num, rfl⟩
  have l : ∀ y ∈ curve '' Set.Icc 1.6 2.4, LB ≤ y := by rintro _ ⟨t, T, rfl⟩; /-> t : ℝ;  T : t ∈ Set.Icc 1.6 2.4  ⊢ LB ≤ curve t -/ exact lower h T
  exact ⟨ha.trans (le_csInf ⟨_, m⟩ l), not_le.2 (((csInf_le ⟨_, l⟩ m).trans_lt (upper u)).trans_le hb)⟩
end HO
end
end

-- Module Main
theorem Facts.En (h : _root_.Facts) : En.Facts :=
  ⟨h.1, h.2.1, h.2.2.1, trivial⟩
theorem Facts.Gr (h : _root_.Facts) : Gr.Facts :=
  ⟨h.2.2.2.1, h.2.2.2.2.1, trivial⟩
theorem Facts.Ri (h : _root_.Facts) : Ri.Facts :=
  ⟨h.2.2.2.2.2.1, h.2.2.2.2.2.2.1, trivial⟩
theorem Facts.Ob (h : _root_.Facts) : Ob.Facts :=
  ⟨h.2.2.2.2.2.2.2.1, h.2.2.2.2.2.2.2.2.1, h.2.2.2.2.2.2.2.2.2.1, trivial⟩
theorem Facts.Er (h : _root_.Facts) : Er.Facts :=
  ⟨h.2.2.2.2.2.2.2.2.2.2.1, h.2.2.2.2.2.2.2.2.2.2.2.1, trivial⟩
theorem Facts.Cl (h : _root_.Facts) : Cl.Facts :=
  ⟨h.2.2.2.2.2.2.2.2.2.2.2.2.1, trivial⟩
theorem Facts.Up (h : _root_.Facts) : Up.Facts :=
  ⟨h.2.2.2.2.2.2.2.2.2.2.2.2.2.1, h.2.2.2.2.2.2.2.2.2.2.2.2.2.2.1, trivial⟩
theorem Facts.Lo (h : _root_.Facts) : Lo.Facts := …  -- left out, as it's much like another proof
section
theorem main : Facts → Claim (-162.7423) ∧ ¬Claim (-150.84851) := fun h =>
  HO.both ⟨h.En, h.Gr, h.Ri, h.Ob, h.Er, h.Cl, h.Lo⟩ h.Up (by norm_num [Numerics.LB]) (by norm_num [Numerics.UB])
end
```
